# Energy of the cluster He₂BH⁺: bounds proved in Lean

## Problem

I want rigorous lower and upper bounds on the ground-state energy of the cluster He₂BH⁺, in hartree. It has 9 electrons, whose total spin is free. The Hamiltonian is the nonrelativistic Coulomb one, with fixed point nuclei, and the energy includes their repulsion. The Lean file below gives their positions in bohr.

## Result

The exact value is between -65.7917 and -30.5385. The bounds differ by 54% of the size of the lower one.

## The claim in Lean 4

```lean
import Mathlib

open MeasureTheory

abbrev Space := EuclideanSpace ℝ (Fin 3)

/-- `N` quantum particles: their masses, their potential energy, and a condition on their wave function. -/
structure Particles (N : ℕ) where
  mass : Fin N → ℝ
  potential : (Fin N → Space) → ℝ
  Allowed : ((Fin N → Space) → ℝ) → Prop

def Particles.IsState {N : ℕ} (S : Particles N) (ψ : (Fin N → Space) → ℝ) : Prop :=
  ContDiff ℝ (⊤ : ℕ∞) ψ ∧ HasCompactSupport ψ ∧ S.Allowed ψ ∧ ∫ x, ψ x ^ 2 = 1

noncomputable def kinetic {N : ℕ} (mass : Fin N → ℝ) (ψ : (Fin N → Space) → ℝ)
    (x : Fin N → Space) : ℝ :=
  ∑ i, ∑ k, fderiv ℝ ψ x (Pi.single i (EuclideanSpace.single k 1)) ^ 2 / (2 * mass i)

noncomputable def Particles.energy {N : ℕ} (S : Particles N) (ψ : (Fin N → Space) → ℝ) : ℝ :=
  ∫ x, (kinetic S.mass ψ x + S.potential x * ψ x ^ 2)

noncomputable def Particles.groundEnergy {N : ℕ} (S : Particles N) : ℝ :=
  sInf (S.energy '' {ψ | S.IsState ψ})

/-- The Pauli principle for electrons, of which the first `up` have spin up and the rest spin down. -/
def Pauli {N : ℕ} (up : ℕ) (ψ : (Fin N → Space) → ℝ) : Prop :=
  ∀ i j : Fin N, i ≠ j → (i.val < up ↔ j.val < up) → ∀ x, ψ (x ∘ Equiv.swap i j) = -ψ x

/-- The Coulomb energy of electrons at `x`, among nuclei given as (charge, position). -/
noncomputable def coulomb {N : ℕ} (nuclei : List (ℝ × Space)) (x : Fin N → Space) : ℝ :=
  ∑ i, ((∑ j ∈ Finset.Iio i, 1 / ‖x i - x j‖) - (nuclei.map fun n => n.1 / ‖x i - n.2‖).sum)

/-- The Coulomb repulsion of the nuclei, with each pair counted once. -/
noncomputable def nuclearRepulsion : List (ℝ × Space) → ℝ
  | [] => 0
  | n :: rest => (rest.map fun m => n.1 * m.1 / ‖n.2 - m.2‖).sum + nuclearRepulsion rest

/-- `N` electrons, `up` of them with spin up, among fixed nuclei. -/
noncomputable def molecule (N up : ℕ) (nuclei : List (ℝ × Space)) : Particles N where
  mass _ := 1
  potential x := coulomb nuclei x + nuclearRepulsion nuclei
  Allowed := Pauli up

/-- The same particles, with a further condition on their wave function. -/
def Particles.restrict {N : ℕ} (S : Particles N) (P : ((Fin N → Space) → ℝ) → Prop) : Particles N :=
  { S with Allowed := fun ψ => S.Allowed ψ ∧ P ψ }

/-- The same particles, with `V` added to their potential energy. -/
def Particles.perturb {N : ℕ} (S : Particles N) (V : (Fin N → Space) → ℝ) : Particles N :=
  { S with potential := fun x => S.potential x + V x }

/-- The energy levels, by the min-max principle. They are counted from 0, with multiplicity. -/
noncomputable def Particles.level {N : ℕ} (S : Particles N) (k : ℕ) : ℝ :=
  sInf {E | ∃ ψ : Fin (k + 1) → (Fin N → Space) → ℝ, ∀ c : Fin (k + 1) → ℝ, ∑ a, c a ^ 2 = 1 →
    S.IsState (∑ a, c a • ψ a) ∧ S.energy (∑ a, c a • ψ a) ≤ E}

noncomputable def mean {N : ℕ} (f ψ : (Fin N → Space) → ℝ) : ℝ :=
  ∫ x, f x * ψ x ^ 2

/-- The value of `A` in the ground state, or its least value if there are several: the lower limit of
`A ψ` as the energy of `ψ` tends to the lowest. -/
noncomputable def Particles.groundValue {N : ℕ} (S : Particles N) (A : ((Fin N → Space) → ℝ) → ℝ) : ℝ :=
  sSup {a | ∃ ε > 0, ∀ ψ, S.IsState ψ → S.energy ψ ≤ S.groundEnergy + ε → a ≤ A ψ}

noncomputable def nuclei : List (ℝ × Space) :=
  [(5, !₂[0.412, -1.495, 0]), (1, !₂[-1.817, -2.013, 0]), (2, !₂[-0.061, 2.372, 2.634]),
   (2, !₂[-0.061, 2.372, -2.634])]

noncomputable def quantity : ℝ :=
  (molecule 9 5 nuclei).groundEnergy

def Claim (bound : ℝ) : Prop :=
  bound ≤ quantity
```

## Numerical facts

These assertions were checked in ball arithmetic. The proof assumes them, as the proposition `Facts` about exact real numbers, with their definitions in the namespace `Numerics`. A body of `...` stands for an array in the certificate.

```python
# Left out here: 65 repetitive lines, which define qm_gauss_derivative, qm_gauss_coefficient, qm_boys_down, qm_hermite_coulomb, qm_expansion, qm_product, qm_overlap, qm_slopes, qm_triple, ex, ce, an.

def ZZ(a:Nat)->Real:
    return (real(5)) if a==0 else (real(1)) if a==1 else (real(2)) if a==2 else (real(2))
def XX(a:Nat,k:Nat)->Real:
    return ((real(0.412)) if k==0 else (real(-1.495)) if k==1 else (real(0))) if a==0 else ((real(-1.817)) if k==0 else (real(-2.013)) if k==1 else (real(0))) if a==1 else ((real(-0.061)) if k==0 else (real(2.372)) if k==1 else (real(2.634))) if a==2 else ((real(-0.061)) if k==0 else (real(2.372)) if k==1 else (real(-2.634)))
# Left out here: 15 repetitive lines, which define EE, PC, SS, TT, VV, GG.

def HH(p:Nat,q:Nat)->Real:
    return TT(p,q)/2-sum(ZZ(a)*VV(p,q,a) for a in range(4))
def CA(i:Nat,p:Nat)->Real: ...
@table(5, 5)
def WA(i:Nat,j:Nat)->Real:
    return sum(CA(j,p)*sum(SS(p,q)*CA(i,q) for q in range(36)) for p in range(36))-sum(WA(k,j)*WA(k,i)/WA(k,k) for k in range(i))
@table(5, 36)
def UA(i:Nat,p:Nat)->Real:
    return (CA(i,p)-sum(WA(k,i)/sqrt(WA(k,k))*UA(k,p) for k in range(i)))/sqrt(WA(i,i))
@table(36, 36)
def DA(p:Nat,q:Nat)->Real:
    return sum(UA(i,p)*UA(i,q) for i in range(5))
def CB(i:Nat,p:Nat)->Real: ...
@table(4, 4)
def WB(i:Nat,j:Nat)->Real:
    return sum(CB(j,p)*sum(SS(p,q)*CB(i,q) for q in range(36)) for p in range(36))-sum(WB(k,j)*WB(k,i)/WB(k,k) for k in range(i))
@table(4, 36)
def UB(i:Nat,p:Nat)->Real:
    return (CB(i,p)-sum(WB(k,i)/sqrt(WB(k,k))*UB(k,p) for k in range(i)))/sqrt(WB(i,i))
@table(36, 36)
def DB(p:Nat,q:Nat)->Real:
    return sum(UB(i,p)*UB(i,q) for i in range(4))
assert all(0<ex(p) for p in range(36))
assert all(0<WA(i,i) for i in range(5))
assert all(0<WB(i,i) for i in range(4))
assert sum(ZZ(a)*ZZ(b)/sqrt(sum((XX(a,k)-XX(b,k))**2 for k in range(3))) for a in range(4) for b in range(a))+sum((DA(p,q)+DB(p,q))*HH(p,q) for p in range(36) for q in range(36))+sum(((DA(p,q)+DB(p,q))*(DA(r,s)+DB(r,s))-DA(p,s)*DA(q,r)-DB(p,s)*DB(q,r))*GG(p,q,r,s) for p in range(36) for q in range(36) for r in range(36) for s in range(36))/2 < -30.5385
```

The certificate's arrays, by value or by size: ex: 36; ce: 36 × 3; an: 36 × 3; CA: 5 × 36; CB: 4 × 36.

## Proof

Comments that start with `-->` or `/->` are Lean's own output: what is new in the first goal and its hypotheses before the next tactic, apart from very long entries. In them, … is a subterm that hasn't changed since that goal or hypothesis was last shown.

```lean
-- Left out here: 1280 repetitive declarations (Config, unit, unitOf, …, orbitals_of_gramSchmidt).
section
noncomputable section
open QM Finset
def Bd (V:Space→ℝ) (e w:ℝ) : Prop := ∃ f:Space→ℝ, Rapid f ∧ (∫ x,f x^2)≤1 ∧ ∀ u, Test u → -e*(∫ x,u x^2) ≤ form₁ (fun x => -V x) u u+w*(∫ x,f x*u x)^2
lemma atom0 (Z:ℝ) (R:Space) : Bd (fun x => Z/‖x-R‖) (Z^2/2) 0 := by
  refine ⟨fun _=>0,by fun_prop,by simp,fun u hu => ?_⟩
  --> u : Space → ℝ;  hu : Test u
  --> ⊢ -(Z ^ 2 / 2) * ∫ (x : Space), u x ^ 2 ≤ form₁ (fun x => -(fun x => Z / ‖x - R‖) x) u u + 0 * (∫ (x : Space), (fun x => 0) x * u x) ^ 2
  have : form₁ (fun x => -(Z/‖x-R‖)) u u = (∫ x,gradSq u x)/2-Z*∫ x,1/‖x-R‖*u x^2 := by
    rw [←integral_div,←integral_const_mul,←integral_sub (by fun_prop) (by fun_prop)]
    --> ⊢ form₁ (fun x => -(Z / ‖x - R‖)) u u = ∫ (a : Space), gradSq u a / 2 - Z * (1 / ‖a - R‖ * u a ^ 2)
    unfold form₁; congr 1; ext x; simp only [gradSq,Fin.sum_univ_three]; /-> x : Space  ⊢ pd (unit 0) u x * pd (unit 0) u x / 2 + pd (unit 1) u x * pd (unit 1) u x / 2 + pd (unit 2) u x * pd (unit 2) u x / 2 + -(Z / ‖x - R‖) * (u x * u x) = (pd (unit 0) u x ^ 2 + pd (unit 1) u x ^ 2 + pd (unit 2) u x ^ 2) / 2 - Z * (1 / ‖x - R‖ * u x ^ 2) -/ ring
  linarith [coulomb_le hu R Z]
lemma atom1 (R:Space) : Bd (fun x => 5/‖x-R‖) (25/8) (75/8) := by
  have z : (0:ℝ)<5 := by norm_num
  have s : hydrogenShells 1 = {(0,0,0)} := by ext ⟨l,m,j⟩; simp [hydrogenShells]; omega
  have m : (0,0,0)∈hydrogenShells 1 := by simp [s]
  refine ⟨fun x=>hydrogenState 5 (0,0,0) (x-R),?_,?_,fun u hu=>?_⟩
  --> ⊢ Rapid fun x => hydrogenState 5 (0, 0, 0) (x - R)
  · simp only [hydrogenState_zero z]; /-> ⊢ Rapid fun x => √(5 ^ 3 / Real.pi) * Real.exp (-5 * ‖x - R‖) -/ fun_prop (disch := positivity)
  --> ⊢ ∫ (x : Space), (fun x => hydrogenState 5 (0, 0, 0) (x - R)) x ^ 2 ≤ 1
  · rw [integral_sub_right_eq_self (fun x=>hydrogenState 5 (0,0,0) x^2)]
    --> ⊢ ∫ (x : Space), hydrogenState 5 (0, 0, 0) x ^ 2 ∂volume ≤ 1
    simp only [sq,hydrogenState_orthonormal z m m]; /-> ⊢ (if True then 1 else 0) ≤ 1 -/ simp
  --> u : Space → ℝ;  hu : Test u
  --> ⊢ -(25 / 8) * ∫ (x : Space), u x ^ 2 ≤ form₁ (fun x => -(fun x => 5 / ‖x - R‖) x) u u + 75 / 8 * (∫ (x : Space), (fun x => hydrogenState 5 (0, 0, 0) (x - R)) x * u x) ^ 2
  · have := hydrogen_shells z R 1 hu
    --> this : (bohrLevel 5 1 * ∫ (x : Space), u x ^ 2) - ∑ q ∈ hydrogenShells 1, (bohrLevel 5 1 - bohrLevel 5 (q.2.2 + q.1)) * (∫ (x : Space), hydrogenState 5 q (x - R) * u x) ^ 2 ≤ form₁ (fun x => -5 / ‖x - R‖) u u
    simp only [s,sum_singleton,bohrLevel,neg_div] at this
    --> this : (-((5 / (↑1 + 1)) ^ 2 / 2) * ∫ (x : Space), u x ^ 2) - (-((5 / (↑1 + 1)) ^ 2 / 2) - -((5 / (↑(0 + 0) + 1)) ^ 2 / 2)) * (∫ (x : Space), hydrogenState 5 (0, 0, 0) (x - R) * u x) ^ 2 ≤ form₁ (fun x => -(5 / ‖x - R‖)) u u
    norm_num at this ⊢
    --> this : -(25 / 8 * ∫ (x : Space), u x ^ 2) ≤ form₁ (fun x => -(5 / ‖x - R‖)) u u + 75 / 8 * …
    --> ⊢ -(25 / 8 * ∫ (x : Space), u x ^ 2) ≤ form₁ (fun x => -(5 / ‖x - R‖)) u u + 75 / 8 * (∫ (x : Space), hydrogenState 5 (0, 0, 0) (x - R) * u x) ^ 2
    linarith
lemma glue {V W c s:Space→ℝ} {a b e w:ℝ} (h1:Bd V a w) (h2:Bd W b 0) (hV:Weight V) (hW:Weight W)
    (hc:ContDiff ℝ (⊤:ℕ∞) c) (hs:ContDiff ℝ (⊤:ℕ∞) s) (one:∀ x,c x^2+s x^2=1)
    (h:∀ᵐ x, s x^2*(V x+b)+c x^2*(W x+a)+(gradSq c x+gradSq s x)/2≤e) : Bd (fun x=>V x+W x) e w := by
  obtain ⟨f,hf,n,h1⟩ := h1
  --> f : Space → ℝ;  hf : Rapid f;  n : ∫ (x : Space), f x ^ 2 ≤ 1
  --> h1 : ∀ (u : Space → ℝ), Test u → -a * ∫ (x : Space), u x ^ 2 ≤ form₁ (fun x => -V x) u u + w * (∫ (x : Space), f x * u x) ^ 2
  obtain ⟨g,-,-,h2⟩ := h2
  --> g : Space → ℝ
  --> h2 : ∀ (u : Space → ℝ), Test u → -b * ∫ (x : Space), u x ^ 2 ≤ form₁ (fun x => -W x) u u + 0 * (∫ (x : Space), g x * u x) ^ 2
  have le (x) : c x^2≤1 := by nlinarith [one x]
  have sl : Slow c := .of_bounded hc.continuous.measurable 1 fun x=>(sq_le_one_iff_abs_le_one _).1 (le x)
  have r := hf.mul_slow sl
  --> r : Rapid fun x => f x * c x
  refine ⟨_,r,le_trans (integral_mono (r.pow 2).integrable (hf.pow 2).integrable fun x=>?_) n,fun u hu=>?_⟩
  --> x : Space  ⊢ (f x * c x) ^ 2 ≤ f x ^ 2
  · nlinarith [mul_le_mul_of_nonneg_left (le x) (sq_nonneg (f x))]
  --> u : Space → ℝ;  hu : Test u
  --> ⊢ -e * ∫ (x : Space), u x ^ 2 ≤ form₁ (fun x => -(fun x => V x + W x) x) u u + w * (∫ (x : Space), f x * c x * u x) ^ 2
  have t1 := hu.smooth_mul hc
  --> t1 : Test fun x => c x * u x
  have t2 := hu.smooth_mul hs
  --> t2 : Test fun x => s x * u x
  have key (U v:Space→ℝ) (d:ℝ) (hU:Weight U) (hv:Test v) : Integrable (fun x=>gradSq v x/2+(d-U x)*v x^2) ∧ (∫ x,gradSq v x/2+(d-U x)*v x^2)=form₁ (fun x=> -U x) v v+d*∫ x,v x^2 := by
    refine ⟨by fun_prop,?_⟩
    --> ⊢ ∫ (x : Space), gradSq v x / 2 + (d - U x) * v x ^ 2 = form₁ (fun x => -U x) v v + d * ∫ (x : Space), v x ^ 2
    rw [form₁,←integral_const_mul,←integral_add (by fun_prop) (by fun_prop)]
    --> ⊢ … = ∫ (a : Space), ∑ k, pd (unit k) v a * pd (unit k) v a / 2 + -U a * (v a * v a) + d * v a ^ 2
    congr 1; ext x; simp only [gradSq,Fin.sum_univ_three]; /-> x : Space  ⊢ (pd (unit 0) v x ^ 2 + pd (unit 1) v x ^ 2 + pd (unit 2) v x ^ 2) / 2 + (d - U x) * v x ^ 2 = pd (unit 0) v x * pd (unit 0) v x / 2 + pd (unit 1) v x * pd (unit 1) v x / 2 + pd (unit 2) v x * pd (unit 2) v x / 2 + -U x * (v x * v x) + d * v x ^ 2 -/ ring
  have k1 := key V _ a hV t1
  --> k1 : Integrable (fun x => gradSq (fun x => c x * u x) x / 2 + (a - V x) * (c x * u x) ^ 2) volume ∧ ∫ (x : Space), gradSq (fun x => c x * u x) x / 2 + (a - V x) * (c x * u x) ^ 2 = (form₁ (fun x => -V x) (fun x => c x * u x) fun x => c x * u x) + a * ∫ (x : Space), (c x * u x) ^ 2
  have k2 := key W _ b hW t2
  --> k2 : Integrable (fun x => gradSq (fun x => s x * u x) x / 2 + (b - W x) * (s x * u x) ^ 2) volume ∧ ∫ (x : Space), gradSq (fun x => s x * u x) x / 2 + (b - W x) * (s x * u x) ^ 2 = (form₁ (fun x => -W x) (fun x => s x * u x) fun x => s x * u x) + b * ∫ (x : Space), (s x * u x) ^ 2
  have k3 := key (fun x=>V x+W x) u e (by fun_prop) hu
  --> k3 : Integrable (fun x => gradSq u x / 2 + (e - (V x + W x)) * u x ^ 2) volume ∧ ∫ (x : Space), gradSq u x / 2 + (e - (V x + W x)) * u x ^ 2 = form₁ (fun x => -(V x + W x)) u u + e * ∫ (x : Space), u x ^ 2
  have dc := hc.differentiable (by simp)
  --> dc : Differentiable ℝ c
  have ds := hs.differentiable (by simp)
  --> ds : Differentiable ℝ s
  have z := integral_mono_ae (k1.1.add k2.1) k3.1 (by
    --> ⊢ ((fun x => gradSq (fun x => c x * u x) x / 2 + (a - V x) * (c x * u x) ^ 2) + fun x => gradSq (fun x => s x * u x) x / 2 + (b - W x) * (s x * u x) ^ 2) ≤ᵐ[volume] fun x => gradSq u x / 2 + (e - (V x + W x)) * u x ^ 2
    filter_upwards [h] with x hx
    --> x : Space;  hx : s x ^ 2 * (V x + b) + c x ^ 2 * (W x + a) + (gradSq c x + gradSq s x) / 2 ≤ e
    --> ⊢ ((fun x => gradSq (fun x => c x * u x) x / 2 + (a - V x) * (c x * u x) ^ 2) + fun x => gradSq (fun x => s x * u x) x / 2 + (b - W x) * (s x * u x) ^ 2) x ≤ gradSq u x / 2 + (e - (V x + W x)) * u x ^ 2
    have i (k) := ims (univ:Finset (Fin 2)) (χ:=![c,s]) (x:=x) (by intro a _; fin_cases a; exacts [dc x,ds x]) (by simpa using one) hu.differentiableAt (unit k)
    --> i : ∀ (k : Fin 3), ∑ a, pd (unit k) (fun y => ![c, s] a y * u y) x ^ 2 = pd (unit k) u x ^ 2 + (∑ a, pd (unit k) (![c, s] a) x ^ 2) * u x ^ 2
    simp only [Fin.sum_univ_two,Matrix.cons_val_zero,Matrix.cons_val_one] at i
    --> i : ∀ (k : Fin 3), pd (unit k) (fun y => c y * u y) x ^ 2 + pd (unit k) (fun y => s y * u y) x ^ 2 = pd (unit k) u x ^ 2 + (pd (unit k) c x ^ 2 + pd (unit k) s x ^ 2) * u x ^ 2
    have y := mul_le_mul_of_nonneg_right hx (sq_nonneg (u x))
    --> y : (s x ^ 2 * (V x + b) + c x ^ 2 * (W x + a) + (gradSq c x + gradSq s x) / 2) * u x ^ 2 ≤ e * u x ^ 2
    simp only [Pi.add_apply,gradSq,Fin.sum_univ_three] at y ⊢
    --> y : (… + (pd (unit 0) c x ^ 2 + pd (unit 1) c x ^ 2 + pd (unit 2) c x ^ 2 + (pd (unit 0) s x ^ 2 + pd (unit 1) s x ^ 2 + pd (unit 2) s x ^ 2)) / 2) * u x ^ 2 ≤ e * u x ^ 2
    --> ⊢ (pd (unit 0) (fun x => c x * u x) x ^ 2 + pd (unit 1) (fun x => c x * u x) x ^ 2 + pd (unit 2) (fun x => c x * u x) x ^ 2) / 2 + (a - V x) * (c x * u x) ^ 2 + ((pd (unit 0) (fun x => s x * u x) x ^ 2 + pd (unit 1) (fun x => s x * u x) x ^ 2 + pd (unit 2) (fun x => s x * u x) x ^ 2) / 2 + (b - W x) * (s x * u x) ^ 2) ≤ (pd (unit 0) u x ^ 2 + pd (unit 1) u x ^ 2 + pd (unit 2) u x ^ 2) / 2 + (e - (V x + W x)) * u x ^ 2
    linear_combination y+(i 0+i 1+i 2)/2-(V x+W x)*u x^2*one x)
  --> z : ∫ (x : Space), ((fun x => gradSq (fun x => c x * u x) x / 2 + (a - V x) * (c x * u x) ^ 2) + fun x => gradSq (fun x => s x * u x) x / 2 + (b - W x) * (s x * u x) ^ 2) x ≤ ∫ (x : Space), gradSq u x / 2 + (e - (V x + W x)) * u x ^ 2
  rw [integral_add' k1.1 k2.1,k1.2,k2.2,k3.2] at z
  --> z : ((form₁ (fun x => -V x) (fun x => c x * u x) fun x => c x * u x) + a * ∫ (x : Space), (c x * u x) ^ 2) + ((form₁ (fun x => -W x) (fun x => s x * u x) fun x => s x * u x) + b * ∫ (x : Space), (s x * u x) ^ 2) ≤ form₁ (fun x => -(V x + W x)) u u + e * ∫ (x : Space), u x ^ 2
  simp only [mul_assoc]
  --> ⊢ -e * ∫ (x : Space), u x ^ 2 ≤ form₁ (fun x => -(V x + W x)) u u + w * (∫ (x : Space), f x * (c x * u x)) ^ 2
  linarith [h1 _ t1,h2 _ t2]
def lin (a b c d:ℝ) (x:Space) := a*x 0+b*x 1+c*x 2+d
lemma gl (a b c d:ℝ) (x:Space) {f:ℝ→ℝ} {g:ℝ} (h:HasDerivAt f g (lin a b c d x)) : gradSq (fun y=>f (lin a b c d y)) x=g^2*(a^2+b^2+c^2) := by
  have q : DifferentiableAt ℝ (lin a b c d) x := by unfold lin; /-> ⊢ DifferentiableAt ℝ (fun x => a * x.ofLp 0 + b * x.ofLp 1 + c * x.ofLp 2 + d) x -/ fun_prop
  simp only [gradSq,pd_comp h q]
  --> ⊢ ∑ x_1, (g * pd (unit x_1) (lin a b c d) x) ^ 2 = g ^ 2 * (a ^ 2 + b ^ 2 + c ^ 2)
  unfold lin
  --> ⊢ ∑ x_1, (g * pd (unit x_1) (fun x => a * x.ofLp 0 + b * x.ofLp 1 + c * x.ofLp 2 + d) x) ^ 2 = g ^ 2 * (a ^ 2 + b ^ 2 + c ^ 2)
  simp (disch := fun_prop) only [pd_add,pd_const_mul,pd_const,pd_coord]
  --> ⊢ ∑ x, (g * ((((a * if 0 = x then 1 else 0) + b * if 1 = x then 1 else 0) + c * if 2 = x then 1 else 0) + 0)) ^ 2 = g ^ 2 * (a ^ 2 + b ^ 2 + c ^ 2)
  simp [Fin.sum_univ_three]; /-> ⊢ (g * a) ^ 2 + (g * b) ^ 2 + (g * c) ^ 2 = g ^ 2 * (a ^ 2 + b ^ 2 + c ^ 2) -/ ring
lemma plane {V W:Space→ℝ} {a b w:ℝ} (h1:Bd V a w) (h2:Bd W b 0) (p q r d k A B m e:ℝ) (hk:0<k) (hV:Weight V) (hW:Weight W)
    (v:∀ x, |lin p q r d x| * V x≤A) (v':∀ x, |1-lin p q r d x| * (W x-m)≤B)
    (h:∀ t:ℝ, k^2*(p^2+q^2+r^2)/2 ≤ (e*((1-t)^2+(k*t)^2)-k^2*(A*|t|+b*t^2)-B*|1-t|-(m+a)*(1-t)^2)*((1-t)^2+(k*t)^2)) : Bd (fun x=>V x+W x) e w := by
  have P (t:ℝ) : 0<(1-t)^2+(k*t)^2 := by
    by_cases z:t=0
    --> z : t = 0
    · simp [z]
    --> z : ¬t = 0
    · positivity
  let S (t:ℝ) := √((1-t)^2+(k*t)^2)
  have sp (t) : 0<S t := Real.sqrt_pos.2 (P t)
  have ss (t) : S t^2=(1-t)^2+(k*t)^2 := Real.sq_sqrt (P t).le
  have sm : ContDiff ℝ (⊤:ℕ∞) S := ContDiff.sqrt (by fun_prop) fun t=>(P t).ne'
  have lm : ContDiff ℝ (⊤:ℕ∞) (lin p q r d) := by unfold lin; /-> ⊢ ContDiff ℝ ↑⊤ fun x => p * x.ofLp 0 + q * x.ofLp 1 + r * x.ofLp 2 + d -/ fun_prop
  have d1 (t:ℝ) := (hasDerivAt_id' t).const_sub 1
  --> d1 : ∀ (t : ℝ), HasDerivAt (fun x => 1 - x) (-1) t
  have d2 (t:ℝ) := (hasDerivAt_id' t).const_mul k
  --> d2 : ∀ (t : ℝ), HasDerivAt (fun y => k * y) (k * 1) t
  have dS (t) : HasDerivAt S ((t-1+k^2*t)/S t) t := by
    refine ((((d1 t).fun_pow 2).fun_add ((d2 t).fun_pow 2)).sqrt (P t).ne').congr_deriv ?_
    --> ⊢ (↑2 * (1 - t) ^ (2 - 1) * -1 + ↑2 * (k * t) ^ (2 - 1) * (k * 1)) / (2 * √((1 - t) ^ 2 + (k * t) ^ 2)) = (t - 1 + k ^ 2 * t) / S t
    simp only [S]; norm_num; /-> ⊢ (-(2 * (1 - t)) + 2 * (k * t) * k) / (2 * √((1 - t) ^ 2 + (k * t) ^ 2)) = (t - 1 + k ^ 2 * t) / √((1 - t) ^ 2 + (k * t) ^ 2) -/ ring
  have dc (t) : HasDerivAt (fun t=>(1-t)/S t) (-k^2*t/S t^3) t := by
    refine ((d1 t).fun_div (dS t) (sp t).ne').congr_deriv ?_
    --> ⊢ (-1 * S t - (1 - t) * ((t - 1 + k ^ 2 * t) / S t)) / S t ^ 2 = -k ^ 2 * t / S t ^ 3
    have := sp t
    --> this : 0 < S t
    field_simp; rw [ss]; /-> ⊢ -((1 - t) ^ 2 + (k * t) ^ 2) - (1 - t) * (t - 1 + t * k ^ 2) = -(t * k ^ 2) -/ ring
  have ds (t) : HasDerivAt (fun t=>k*t/S t) (k*(1-t)/S t^3) t := by
    refine ((d2 t).fun_div (dS t) (sp t).ne').congr_deriv ?_
    --> ⊢ (k * 1 * S t - k * t * ((t - 1 + k ^ 2 * t) / S t)) / S t ^ 2 = k * (1 - t) / S t ^ 3
    have := sp t
    --> this : 0 < S t
    field_simp; rw [ss]; /-> ⊢ (1 - t) ^ 2 + (k * t) ^ 2 - t * (t - 1 + k ^ 2 * t) = 1 - t -/ ring
  refine glue (c:=fun x=>(1-lin p q r d x)/S (lin p q r d x)) (s:=fun x=>k*lin p q r d x/S (lin p q r d x)) h1 h2 hV hW
    (ContDiff.div (by fun_prop) (sm.comp lm) fun _=>(sp _).ne') (ContDiff.div (by fun_prop) (sm.comp lm) fun _=>(sp _).ne') (fun x=>?_) (.of_forall fun x=>?_)
  --> x : Space
  --> ⊢ ((1 - lin p q r d x) / S (lin p q r d x)) ^ 2 + (k * lin p q r d x / S (lin p q r d x)) ^ 2 = 1
  · rw [div_pow,div_pow,←add_div,ss,div_self (P _).ne']
  --> x : Space
  --> ⊢ (k * lin p q r d x / S (lin p q r d x)) ^ 2 * (V x + b) + ((1 - lin p q r d x) / S (lin p q r d x)) ^ 2 * (W x + a) + (gradSq (fun x => (1 - lin p q r d x) / S (lin p q r d x)) x + gradSq (fun x => k * lin p q r d x / S (lin p q r d x)) x) / 2 ≤ e
  rw [gl p q r d x (dc _),gl p q r d x (ds _)]
  --> ⊢ … + ((-k ^ 2 * lin p q r d x / S (lin p q r d x) ^ 3) ^ 2 * (p ^ 2 + q ^ 2 + r ^ 2) + (k * (1 - lin p q r d x) / S (lin p q r d x) ^ 3) ^ 2 * (p ^ 2 + q ^ 2 + r ^ 2)) / 2 ≤ e
  have v1 := v x
  --> v1 : |lin p q r d x| * V x ≤ A
  have v2 := v' x
  --> v2 : |1 - lin p q r d x| * (W x - m) ≤ B
  generalize lin p q r d x=t at v1 v2 ⊢
  --> t : ℝ;  v1 : |t| * V x ≤ A;  v2 : |1 - t| * (W x - m) ≤ B
  --> ⊢ (k * t / S t) ^ 2 * (V x + b) + ((1 - t) / S t) ^ 2 * (W x + a) + ((-k ^ 2 * t / S t ^ 3) ^ 2 * (p ^ 2 + q ^ 2 + r ^ 2) + (k * (1 - t) / S t ^ 3) ^ 2 * (p ^ 2 + q ^ 2 + r ^ 2)) / 2 ≤ e
  have y1 := mul_le_mul_of_nonneg_left v1 (abs_nonneg t)
  --> y1 : |t| * (|t| * V x) ≤ |t| * A
  have y2 := mul_le_mul_of_nonneg_left v2 (abs_nonneg (1-t))
  --> y2 : |1 - t| * (|1 - t| * (W x - m)) ≤ |1 - t| * B
  rw [←mul_assoc,abs_mul_abs_self] at y1 y2
  --> y1 : t * t * V x ≤ |t| * A;  y2 : (1 - t) * (1 - t) * (W x - m) ≤ |1 - t| * B
  have y := mul_le_mul_of_nonneg_left (add_le_add (mul_le_mul_of_nonneg_left y1 (sq_nonneg k)) y2) (sq_nonneg (S t))
  --> y : S t ^ 2 * (k ^ 2 * (t * t * V x) + (1 - t) * (1 - t) * (W x - m)) ≤ S t ^ 2 * (k ^ 2 * (|t| * A) + |1 - t| * B)
  have z := h t
  --> z : k ^ 2 * (p ^ 2 + q ^ 2 + r ^ 2) / 2 ≤ (e * ((1 - t) ^ 2 + (k * t) ^ 2) - k ^ 2 * (A * |t| + b * t ^ 2) - B * |1 - t| - (m + a) * (1 - t) ^ 2) * ((1 - t) ^ 2 + (k * t) ^ 2)
  rw [←ss] at z
  --> z : k ^ 2 * (p ^ 2 + q ^ 2 + r ^ 2) / 2 ≤ (e * S t ^ 2 - k ^ 2 * (A * |t| + b * t ^ 2) - B * |1 - t| - (m + a) * (1 - t) ^ 2) * S t ^ 2
  have := sp t
  --> this : 0 < S t
  have j : (-k^2*t/S t^3)^2+(k*(1-t)/S t^3)^2=k^2/S t^4 := by
    field_simp; rw [ss]; /-> ⊢ k ^ 2 * t ^ 2 + (1 - t) ^ 2 = (1 - t) ^ 2 + (k * t) ^ 2 -/ ring
  rw [←add_mul,j]
  --> ⊢ … + k ^ 2 / S t ^ 4 * (p ^ 2 + q ^ 2 + r ^ 2) / 2 ≤ e
  field_simp
  --> ⊢ S t ^ 2 * (k ^ 2 * t ^ 2 * (V x + b) + (1 - t) ^ 2 * (W x + a)) * 2 + k ^ 2 * (p ^ 2 + q ^ 2 + r ^ 2) ≤ S t ^ 4 * 2 * e
  linarith
lemma nsq (x y:Space) : ‖x-y‖^2=(x 0-y 0)^2+(x 1-y 1)^2+(x 2-y 2)^2 := by
  simp [EuclideanSpace.norm_sq_eq,Fin.sum_univ_three]
lemma rat {t r c:ℝ} (hr:0≤r) (hc:0≤c) (h:t^2≤c^2*r^2) : |t|/r≤c :=
  div_le_of_le_mul₀ hr hc (abs_le_of_sq_le_sq (by linarith) (by positivity))
lemma tang {h z r:ℝ} (hr:0≤r) (H:h^2+z^2≤r^2) (a b:ℝ) (n:a^2+b^2≤1) : a*h+b*z≤r := by
  apply le_of_sq_le_sq _ hr
  --> ⊢ (a * h + b * z) ^ 2 ≤ r ^ 2
  nlinarith [sq_nonneg (a*z-b*h),mul_le_mul_of_nonneg_right n (show 0≤h^2+z^2 by positivity)]
lemma two {h z r s:ℝ} (hh:0≤h) (hr:0≤r) (hs:0≤ s) (a:h^2+(2.634-z)^2≤r^2) (b:h^2+(2.634+z)^2≤ s^2) : h/r+h/s≤1+0.205*h := by
  wlog hz:0≤z generalizing z r s
  · linarith [this (z:= -z) hs hr (by linarith) (by linarith) (by linarith)]
  rcases le_total z 0.5 with hu|hz
  · have p : h/r≤h/(0.823*h+1.209978) := div_le_div_of_nonneg_left hh (by positivity) (by linarith [tang hr a 0.823 0.567 (by norm_num)])
    have q : h/s≤h/(0.762*h+1.704198) := div_le_div_of_nonneg_left hh (by positivity) (by linarith [tang hs b 0.762 0.647 (by norm_num)])
    refine (add_le_add p q).trans ?_
    rw [div_add_div _ _ (by positivity) (by positivity),div_le_iff₀ (by positivity)]
    linarith only [hh,sq_nonneg (h-0.0),mul_nonneg hh (sq_nonneg (h-0.0)),sq_nonneg (h-0.25),mul_nonneg hh (sq_nonneg (h-0.25)),sq_nonneg (h-0.5),mul_nonneg hh (sq_nonneg (h-0.5)),sq_nonneg (h-0.75),mul_nonneg hh (sq_nonneg (h-0.75)),sq_nonneg (h-1.0),mul_nonneg hh (sq_nonneg (h-1.0)),sq_nonneg (h-1.25),mul_nonneg hh (sq_nonneg (h-1.25)),sq_nonneg (h-1.5),mul_nonneg hh (sq_nonneg (h-1.5)),sq_nonneg (h-1.75),mul_nonneg hh (sq_nonneg (h-1.75)),sq_nonneg (h-2.0),mul_nonneg hh (sq_nonneg (h-2.0)),sq_nonneg (h-2.25),mul_nonneg hh (sq_nonneg (h-2.25)),sq_nonneg (h-2.5),mul_nonneg hh (sq_nonneg (h-2.5)),sq_nonneg (h-2.75),mul_nonneg hh (sq_nonneg (h-2.75)),sq_nonneg (h-3.0),mul_nonneg hh (sq_nonneg (h-3.0)),sq_nonneg (h-3.25),mul_nonneg hh (sq_nonneg (h-3.25))]
  rcases le_total z 1 with hu|hz
  · have p : h/r≤h/(0.878*h+0.781052) := div_le_div_of_nonneg_left hh (by positivity) (by linarith [tang hr a 0.878 0.478 (by norm_num)])
    have q : h/s≤h/(0.691*h+2.262748) := div_le_div_of_nonneg_left hh (by positivity) (by linarith [tang hs b 0.691 0.722 (by norm_num)])
    refine (add_le_add p q).trans ?_
    rw [div_add_div _ _ (by positivity) (by positivity),div_le_iff₀ (by positivity)]
    linarith only [hh,sq_nonneg (h-0.0),mul_nonneg hh (sq_nonneg (h-0.0)),sq_nonneg (h-0.25),mul_nonneg hh (sq_nonneg (h-0.25)),sq_nonneg (h-0.5),mul_nonneg hh (sq_nonneg (h-0.5)),sq_nonneg (h-0.75),mul_nonneg hh (sq_nonneg (h-0.75)),sq_nonneg (h-1.0),mul_nonneg hh (sq_nonneg (h-1.0)),sq_nonneg (h-1.25),mul_nonneg hh (sq_nonneg (h-1.25)),sq_nonneg (h-1.5),mul_nonneg hh (sq_nonneg (h-1.5)),sq_nonneg (h-1.75),mul_nonneg hh (sq_nonneg (h-1.75)),sq_nonneg (h-2.0),mul_nonneg hh (sq_nonneg (h-2.0)),sq_nonneg (h-2.25),mul_nonneg hh (sq_nonneg (h-2.25)),sq_nonneg (h-2.5),mul_nonneg hh (sq_nonneg (h-2.5)),sq_nonneg (h-2.75),mul_nonneg hh (sq_nonneg (h-2.75)),sq_nonneg (h-3.0),mul_nonneg hh (sq_nonneg (h-3.0)),sq_nonneg (h-3.25),mul_nonneg hh (sq_nonneg (h-3.25))]
  rcases le_total z 1.3 with hu|hz
  · have p : h/r≤h/(0.911*h+0.549608) := div_le_div_of_nonneg_left hh (by positivity) (by linarith [tang hr a 0.911 0.412 (by norm_num)])
    have q : h/s≤h/(0.63*h+2.819984) := div_le_div_of_nonneg_left hh (by positivity) (by linarith [tang hs b 0.63 0.776 (by norm_num)])
    refine (add_le_add p q).trans ?_
    rw [div_add_div _ _ (by positivity) (by positivity),div_le_iff₀ (by positivity)]
    linarith only [hh,sq_nonneg (h-0.0),mul_nonneg hh (sq_nonneg (h-0.0)),sq_nonneg (h-0.25),mul_nonneg hh (sq_nonneg (h-0.25)),sq_nonneg (h-0.5),mul_nonneg hh (sq_nonneg (h-0.5)),sq_nonneg (h-0.75),mul_nonneg hh (sq_nonneg (h-0.75)),sq_nonneg (h-1.0),mul_nonneg hh (sq_nonneg (h-1.0)),sq_nonneg (h-1.25),mul_nonneg hh (sq_nonneg (h-1.25)),sq_nonneg (h-1.5),mul_nonneg hh (sq_nonneg (h-1.5)),sq_nonneg (h-1.75),mul_nonneg hh (sq_nonneg (h-1.75)),sq_nonneg (h-2.0),mul_nonneg hh (sq_nonneg (h-2.0)),sq_nonneg (h-2.25),mul_nonneg hh (sq_nonneg (h-2.25)),sq_nonneg (h-2.5),mul_nonneg hh (sq_nonneg (h-2.5)),sq_nonneg (h-2.75),mul_nonneg hh (sq_nonneg (h-2.75)),sq_nonneg (h-3.0),mul_nonneg hh (sq_nonneg (h-3.0)),sq_nonneg (h-3.25),mul_nonneg hh (sq_nonneg (h-3.25))]
  rcases le_total z 1.6 with hu|hz
  · have p : h/r≤h/(0.929*h+0.381546) := div_le_div_of_nonneg_left hh (by positivity) (by linarith [tang hr a 0.929 0.369 (by norm_num)])
    have q : h/s≤h/(0.551*h+3.280956) := div_le_div_of_nonneg_left hh (by positivity) (by linarith [tang hs b 0.551 0.834 (by norm_num)])
    refine (add_le_add p q).trans ?_
    rw [div_add_div _ _ (by positivity) (by positivity),div_le_iff₀ (by positivity)]
    linarith only [hh,sq_nonneg (h-0.0),mul_nonneg hh (sq_nonneg (h-0.0)),sq_nonneg (h-0.25),mul_nonneg hh (sq_nonneg (h-0.25)),sq_nonneg (h-0.5),mul_nonneg hh (sq_nonneg (h-0.5)),sq_nonneg (h-0.75),mul_nonneg hh (sq_nonneg (h-0.75)),sq_nonneg (h-1.0),mul_nonneg hh (sq_nonneg (h-1.0)),sq_nonneg (h-1.25),mul_nonneg hh (sq_nonneg (h-1.25)),sq_nonneg (h-1.5),mul_nonneg hh (sq_nonneg (h-1.5)),sq_nonneg (h-1.75),mul_nonneg hh (sq_nonneg (h-1.75)),sq_nonneg (h-2.0),mul_nonneg hh (sq_nonneg (h-2.0)),sq_nonneg (h-2.25),mul_nonneg hh (sq_nonneg (h-2.25)),sq_nonneg (h-2.5),mul_nonneg hh (sq_nonneg (h-2.5)),sq_nonneg (h-2.75),mul_nonneg hh (sq_nonneg (h-2.75)),sq_nonneg (h-3.0),mul_nonneg hh (sq_nonneg (h-3.0)),sq_nonneg (h-3.25),mul_nonneg hh (sq_nonneg (h-3.25))]
  rcases le_total z 1.8 with hu|hz
  · have p : h/r≤h/(0.952*h+0.254370) := div_le_div_of_nonneg_left hh (by positivity) (by linarith [tang hr a 0.952 0.305 (by norm_num)])
    have q : h/s≤h/(0.523*h+3.607368) := div_le_div_of_nonneg_left hh (by positivity) (by linarith [tang hs b 0.523 0.852 (by norm_num)])
    refine (add_le_add p q).trans ?_
    rw [div_add_div _ _ (by positivity) (by positivity),div_le_iff₀ (by positivity)]
    linarith only [hh,sq_nonneg (h-0.0),mul_nonneg hh (sq_nonneg (h-0.0)),sq_nonneg (h-0.25),mul_nonneg hh (sq_nonneg (h-0.25)),sq_nonneg (h-0.5),mul_nonneg hh (sq_nonneg (h-0.5)),sq_nonneg (h-0.75),mul_nonneg hh (sq_nonneg (h-0.75)),sq_nonneg (h-1.0),mul_nonneg hh (sq_nonneg (h-1.0)),sq_nonneg (h-1.25),mul_nonneg hh (sq_nonneg (h-1.25)),sq_nonneg (h-1.5),mul_nonneg hh (sq_nonneg (h-1.5)),sq_nonneg (h-1.75),mul_nonneg hh (sq_nonneg (h-1.75)),sq_nonneg (h-2.0),mul_nonneg hh (sq_nonneg (h-2.0)),sq_nonneg (h-2.25),mul_nonneg hh (sq_nonneg (h-2.25)),sq_nonneg (h-2.5),mul_nonneg hh (sq_nonneg (h-2.5)),sq_nonneg (h-2.75),mul_nonneg hh (sq_nonneg (h-2.75)),sq_nonneg (h-3.0),mul_nonneg hh (sq_nonneg (h-3.0)),sq_nonneg (h-3.25),mul_nonneg hh (sq_nonneg (h-3.25))]
  rcases le_total z 2 with hu|hz
  · have p : h/r≤h/(0.964*h+0.168010) := div_le_div_of_nonneg_left hh (by positivity) (by linarith [tang hr a 0.964 0.265 (by norm_num)])
    have q : h/s≤h/(0.46*h+3.932958) := div_le_div_of_nonneg_left hh (by positivity) (by linarith [tang hs b 0.46 0.887 (by norm_num)])
    refine (add_le_add p q).trans ?_
    … (13 more lines like those above)
    linarith only [hh,sq_nonneg (h-0.0),mul_nonneg hh (sq_nonneg (h-0.0)),sq_nonneg (h-0.25),mul_nonneg hh (sq_nonneg (h-0.25)),sq_nonneg (h-0.5),mul_nonneg hh (sq_nonneg (h-0.5)),sq_nonneg (h-0.75),mul_nonneg hh (sq_nonneg (h-0.75)),sq_nonneg (h-1.0),mul_nonneg hh (sq_nonneg (h-1.0)),sq_nonneg (h-1.25),mul_nonneg hh (sq_nonneg (h-1.25)),sq_nonneg (h-1.5),mul_nonneg hh (sq_nonneg (h-1.5)),sq_nonneg (h-1.75),mul_nonneg hh (sq_nonneg (h-1.75)),sq_nonneg (h-2.0),mul_nonneg hh (sq_nonneg (h-2.0)),sq_nonneg (h-2.25),mul_nonneg hh (sq_nonneg (h-2.25)),sq_nonneg (h-2.5),mul_nonneg hh (sq_nonneg (h-2.5)),sq_nonneg (h-2.75),mul_nonneg hh (sq_nonneg (h-2.75)),sq_nonneg (h-3.0),mul_nonneg hh (sq_nonneg (h-3.0)),sq_nonneg (h-3.25),mul_nonneg hh (sq_nonneg (h-3.25))]
  have p : h/r≤1 := div_le_of_le_mul₀ hr (by norm_num) (by linarith [tang hr a 1 0 (by norm_num)])
  have q : h/s≤h/4.88 := div_le_div_of_nonneg_left hh (by norm_num) (by linarith [tang hs b 0 1 (by norm_num)])
  norm_num at q
  linarith
def R0 : Space := !₂[0.412,-1.495,0]
def R1 : Space := !₂[-1.817,-2.013,0]
def R2 : Space := !₂[-0.061,2.372,2.634]
def R3 : Space := !₂[-0.061,2.372,-2.634]
lemma bh : Bd (fun x=>5/‖x-R0‖+1/‖x-R1‖) (45887/10000) (75/8) := by
  refine plane (atom1 R0) (atom0 1 R1) (-445800/1047353) (-103600/1047353) (0) (143938/5236765) (11/20) (437/200) (437/1000) (0) (45887/10000) (by norm_num) (by fun_prop) (by fun_prop) (fun x=>?_) (fun x=>?_) (fun t=>?_)
  --> x : Space
  --> ⊢ |lin (-445800 / 1047353) (-103600 / 1047353) 0 (143938 / 5236765) x| * (5 / ‖x - R0‖) ≤ 437 / 200
  · skip
    have a0 := rat (t:=lin (-445800/1047353) (-103600/1047353) (0) (143938/5236765) x) (c:=437/1000) (norm_nonneg (x-R0)) (by norm_num) (by rw [nsq]; simp [lin,R0]; /-> ⊢ (-445800 / 1047353 * x.ofLp 0 + -103600 / 1047353 * x.ofLp 1 + 143938 / 5236765) ^ 2 ≤ (437 / 1000) ^ 2 * ((x.ofLp 0 - 0.412) ^ 2 + (x.ofLp 1 + 1.495) ^ 2 + x.ofLp 2 ^ 2) -/ linarith only [sq_nonneg ((-103600/1047353)*(x 0-(103/250))-(-445800/1047353)*(x 1-(-299/200))),sq_nonneg (x 0-(103/250)),sq_nonneg (x 1-(-299/200)),sq_nonneg (x 2-(0))])
    --> a0 : |lin (-445800 / 1047353) (-103600 / 1047353) 0 (143938 / 5236765) x| / ‖x - R0‖ ≤ 437 / 1000
    linear_combination 5*a0
  --> x : Space
  --> ⊢ |1 - lin (-445800 / 1047353) (-103600 / 1047353) 0 (143938 / 5236765) x| * (1 / ‖x - R1‖ - 0) ≤ 437 / 1000
  · skip
    have a1 := rat (t:=1-lin (-445800/1047353) (-103600/1047353) (0) (143938/5236765) x) (c:=437/1000) (norm_nonneg (x-R1)) (by norm_num) (by rw [nsq]; simp [lin,R1]; /-> ⊢ (1 - (-445800 / 1047353 * x.ofLp 0 + -103600 / 1047353 * x.ofLp 1 + 143938 / 5236765)) ^ 2 ≤ (437 / 1000) ^ 2 * ((x.ofLp 0 + 1.817) ^ 2 + (x.ofLp 1 + 2.013) ^ 2 + x.ofLp 2 ^ 2) -/ linarith only [sq_nonneg ((-103600/1047353)*(x 0-(-1817/1000))-(-445800/1047353)*(x 1-(-2013/1000))),sq_nonneg (x 0-(-1817/1000)),sq_nonneg (x 1-(-2013/1000)),sq_nonneg (x 2-(0))])
    --> a1 : |1 - lin (-445800 / 1047353) (-103600 / 1047353) 0 (143938 / 5236765) x| / ‖x - R1‖ ≤ 437 / 1000
    linear_combination 1*a1
  --> t : ℝ
  --> ⊢ (11 / 20) ^ 2 * ((-445800 / 1047353) ^ 2 + (-103600 / 1047353) ^ 2 + 0 ^ 2) / 2 ≤ (45887 / 10000 * ((1 - t) ^ 2 + (11 / 20 * t) ^ 2) - (11 / 20) ^ 2 * (437 / 200 * |t| + 1 ^ 2 / 2 * t ^ 2) - 437 / 1000 * |1 - t| - (0 + 25 / 8) * (1 - t) ^ 2) * ((1 - t) ^ 2 + (11 / 20 * t) ^ 2)
  · rcases le_total t (0) with hu|hl
    --> hu : t ≤ 0
    · rw [abs_of_nonpos (a:=t) (by linarith),abs_of_nonneg (a:=1-t) (by linarith)]; /-> ⊢ … ≤ (… - (11 / 20) ^ 2 * (437 / 200 * -t + 1 ^ 2 / 2 * t ^ 2) - 437 / 1000 * (1 - t) - (0 + 25 / 8) * (1 - t) ^ 2) * ((1 - t) ^ 2 + (11 / 20 * t) ^ 2) -/ linarith only [(pow_nonneg (sub_nonneg.2 hu) 0),(pow_nonneg (sub_nonneg.2 hu) 1),(pow_nonneg (sub_nonneg.2 hu) 2),(pow_nonneg (sub_nonneg.2 hu) 3),(pow_nonneg (sub_nonneg.2 hu) 4)]
    --> hl : 0 ≤ t
    · rcases le_total t (1) with hu|hl
      --> hu : t ≤ 1
      · rcases le_total t (1/2) with hu|hl
        --> hu : t ≤ 1 / 2
        · rw [abs_of_nonneg (a:=t) (by linarith),abs_of_nonneg (a:=1-t) (by linarith)]; /-> ⊢ … ≤ (… - (11 / 20) ^ 2 * (437 / 200 * t + 1 ^ 2 / 2 * t ^ 2) - 437 / 1000 * (1 - t) - (0 + 25 / 8) * (1 - t) ^ 2) * ((1 - t) ^ 2 + (11 / 20 * t) ^ 2) -/ linarith only [mul_nonneg (pow_nonneg (sub_nonneg.2 hl) 0) (pow_nonneg (sub_nonneg.2 hu) 4),mul_nonneg (pow_nonneg (sub_nonneg.2 hl) 1) (pow_nonneg (sub_nonneg.2 hu) 3),mul_nonneg (pow_nonneg (sub_nonneg.2 hl) 2) (pow_nonneg (sub_nonneg.2 hu) 2),mul_nonneg (pow_nonneg (sub_nonneg.2 hl) 3) (pow_nonneg (sub_nonneg.2 hu) 1),mul_nonneg (pow_nonneg (sub_nonneg.2 hl) 4) (pow_nonneg (sub_nonneg.2 hu) 0)]
        --> hl : 1 / 2 ≤ t
        · rcases le_total t (3/4) with hu|hl
          --> hu : t ≤ 3 / 4
          · rcases le_total t (5/8) with hu|hl
            --> hu : t ≤ 5 / 8
            · rcases le_total t (9/16) with hu|hl
              --> hu : t ≤ 9 / 16
              · rw [abs_of_nonneg (a:=t) (by linarith),abs_of_nonneg (a:=1-t) (by linarith)]; linarith only [mul_nonneg (pow_nonneg (sub_nonneg.2 hl) 0) (pow_nonneg (sub_nonneg.2 hu) 4),mul_nonneg (pow_nonneg (sub_nonneg.2 hl) 1) (pow_nonneg (sub_nonneg.2 hu) 3),mul_nonneg (pow_nonneg (sub_nonneg.2 hl) 2) (pow_nonneg (sub_nonneg.2 hu) 2),mul_nonneg (pow_nonneg (sub_nonneg.2 hl) 3) (pow_nonneg (sub_nonneg.2 hu) 1),mul_nonneg (pow_nonneg (sub_nonneg.2 hl) 4) (pow_nonneg (sub_nonneg.2 hu) 0)]
              --> hl : 9 / 16 ≤ t
              · rcases le_total t (19/32) with hu|hl
                --> hu : t ≤ 19 / 32
                · rw [abs_of_nonneg (a:=t) (by linarith),abs_of_nonneg (a:=1-t) (by linarith)]; linarith only [mul_nonneg (pow_nonneg (sub_nonneg.2 hl) 0) (pow_nonneg (sub_nonneg.2 hu) 4),mul_nonneg (pow_nonneg (sub_nonneg.2 hl) 1) (pow_nonneg (sub_nonneg.2 hu) 3),mul_nonneg (pow_nonneg (sub_nonneg.2 hl) 2) (pow_nonneg (sub_nonneg.2 hu) 2),mul_nonneg (pow_nonneg (sub_nonneg.2 hl) 3) (pow_nonneg (sub_nonneg.2 hu) 1),mul_nonneg (pow_nonneg (sub_nonneg.2 hl) 4) (pow_nonneg (sub_nonneg.2 hu) 0)]
                --> hl : 19 / 32 ≤ t
                · rcases le_total t (39/64) with hu|hl
                  --> hu : t ≤ 39 / 64
                  · rw [abs_of_nonneg (a:=t) (by linarith),abs_of_nonneg (a:=1-t) (by linarith)]; linarith only [mul_nonneg (pow_nonneg (sub_nonneg.2 hl) 0) (pow_nonneg (sub_nonneg.2 hu) 4),mul_nonneg (pow_nonneg (sub_nonneg.2 hl) 1) (pow_nonneg (sub_nonneg.2 hu) 3),mul_nonneg (pow_nonneg (sub_nonneg.2 hl) 2) (pow_nonneg (sub_nonneg.2 hu) 2),mul_nonneg (pow_nonneg (sub_nonneg.2 hl) 3) (pow_nonneg (sub_nonneg.2 hu) 1),mul_nonneg (pow_nonneg (sub_nonneg.2 hl) 4) (pow_nonneg (sub_nonneg.2 hu) 0)]
                  --> hl : 39 / 64 ≤ t
                  · rw [abs_of_nonneg (a:=t) (by linarith),abs_of_nonneg (a:=1-t) (by linarith)]; linarith only [mul_nonneg (pow_nonneg (sub_nonneg.2 hl) 0) (pow_nonneg (sub_nonneg.2 hu) 4),mul_nonneg (pow_nonneg (sub_nonneg.2 hl) 1) (pow_nonneg (sub_nonneg.2 hu) 3),mul_nonneg (pow_nonneg (sub_nonneg.2 hl) 2) (pow_nonneg (sub_nonneg.2 hu) 2),mul_nonneg (pow_nonneg (sub_nonneg.2 hl) 3) (pow_nonneg (sub_nonneg.2 hu) 1),mul_nonneg (pow_nonneg (sub_nonneg.2 hl) 4) (pow_nonneg (sub_nonneg.2 hu) 0)]
            --> hl : 5 / 8 ≤ t
            · rw [abs_of_nonneg (a:=t) (by linarith),abs_of_nonneg (a:=1-t) (by linarith)]; linarith only [mul_nonneg (pow_nonneg (sub_nonneg.2 hl) 0) (pow_nonneg (sub_nonneg.2 hu) 4),mul_nonneg (pow_nonneg (sub_nonneg.2 hl) 1) (pow_nonneg (sub_nonneg.2 hu) 3),mul_nonneg (pow_nonneg (sub_nonneg.2 hl) 2) (pow_nonneg (sub_nonneg.2 hu) 2),mul_nonneg (pow_nonneg (sub_nonneg.2 hl) 3) (pow_nonneg (sub_nonneg.2 hu) 1),mul_nonneg (pow_nonneg (sub_nonneg.2 hl) 4) (pow_nonneg (sub_nonneg.2 hu) 0)]
          --> hl : 3 / 4 ≤ t
          · rw [abs_of_nonneg (a:=t) (by linarith),abs_of_nonneg (a:=1-t) (by linarith)]; linarith only [mul_nonneg (pow_nonneg (sub_nonneg.2 hl) 0) (pow_nonneg (sub_nonneg.2 hu) 4),mul_nonneg (pow_nonneg (sub_nonneg.2 hl) 1) (pow_nonneg (sub_nonneg.2 hu) 3),mul_nonneg (pow_nonneg (sub_nonneg.2 hl) 2) (pow_nonneg (sub_nonneg.2 hu) 2),mul_nonneg (pow_nonneg (sub_nonneg.2 hl) 3) (pow_nonneg (sub_nonneg.2 hu) 1),mul_nonneg (pow_nonneg (sub_nonneg.2 hl) 4) (pow_nonneg (sub_nonneg.2 hu) 0)]
      --> hl : 1 ≤ t
      · rw [abs_of_nonneg (a:=t) (by linarith),abs_of_nonpos (a:=1-t) (by linarith)]; /-> ⊢ … ≤ (… - (11 / 20) ^ 2 * (437 / 200 * t + 1 ^ 2 / 2 * t ^ 2) - 437 / 1000 * -(1 - t) - (0 + 25 / 8) * (1 - t) ^ 2) * ((1 - t) ^ 2 + (11 / 20 * t) ^ 2) -/ linarith only [(pow_nonneg (sub_nonneg.2 hl) 0),(pow_nonneg (sub_nonneg.2 hl) 1),(pow_nonneg (sub_nonneg.2 hl) 2),(pow_nonneg (sub_nonneg.2 hl) 3),(pow_nonneg (sub_nonneg.2 hl) 4)]
lemma hehe : Bd (fun x=>2/‖x-R2‖+2/‖x-R3‖) (14159/5000) (0) := by
  refine plane (atom0 2 R2) (atom0 2 R3) (0) (0) (-250/1317) (1/2) (1) (1899/5000) (1899/5000) (0) (14159/5000) (by norm_num) (by fun_prop) (by fun_prop) (fun x=>?_) (fun x=>?_) (fun t=>?_)
  --> x : Space  ⊢ |lin 0 0 (-250 / 1317) (1 / 2) x| * (2 / ‖x - R2‖) ≤ 1899 / 5000
  · skip
    have a2 := rat (t:=lin (0) (0) (-250/1317) (1/2) x) (c:=1899/10000) (norm_nonneg (x-R2)) (by norm_num) (by rw [nsq]; simp [lin,R2]; /-> ⊢ (-250 / 1317 * x.ofLp 2 + 2⁻¹) ^ 2 ≤ (1899 / 10000) ^ 2 * ((x.ofLp 0 + 61e-3) ^ 2 + (x.ofLp 1 - 2.372) ^ 2 + (x.ofLp 2 - 2.634) ^ 2) -/ linarith only [sq_nonneg ((0)*(x 0-(-61/1000))-(0)*(x 1-(593/250))),sq_nonneg (x 0-(-61/1000)),sq_nonneg (x 1-(593/250)),sq_nonneg (x 2-(1317/500))])
    --> a2 : |lin 0 0 (-250 / 1317) (1 / 2) x| / ‖x - R2‖ ≤ 1899 / 10000
    linear_combination 2*a2
  --> x : Space  ⊢ |1 - lin 0 0 (-250 / 1317) (1 / 2) x| * (2 / ‖x - R3‖ - 0) ≤ 1899 / 5000
  · skip
    have a3 := rat (t:=1-lin (0) (0) (-250/1317) (1/2) x) (c:=1899/10000) (norm_nonneg (x-R3)) (by norm_num) (by rw [nsq]; simp [lin,R3]; /-> ⊢ (1 - (-250 / 1317 * x.ofLp 2 + 2⁻¹)) ^ 2 ≤ (1899 / 10000) ^ 2 * ((x.ofLp 0 + 61e-3) ^ 2 + (x.ofLp 1 - 2.372) ^ 2 + (x.ofLp 2 + 2.634) ^ 2) -/ linarith only [sq_nonneg ((0)*(x 0-(-61/1000))-(0)*(x 1-(593/250))),sq_nonneg (x 0-(-61/1000)),sq_nonneg (x 1-(593/250)),sq_nonneg (x 2-(-1317/500))])
    --> a3 : |1 - lin 0 0 (-250 / 1317) (1 / 2) x| / ‖x - R3‖ ≤ 1899 / 10000
    linear_combination 2*a3
  --> t : ℝ
  --> ⊢ 1 ^ 2 * (0 ^ 2 + 0 ^ 2 + (-250 / 1317) ^ 2) / 2 ≤ (14159 / 5000 * ((1 - t) ^ 2 + (1 * t) ^ 2) - 1 ^ 2 * (1899 / 5000 * |t| + 2 ^ 2 / 2 * t ^ 2) - 1899 / 5000 * |1 - t| - (0 + 2 ^ 2 / 2) * (1 - t) ^ 2) * ((1 - t) ^ 2 + (1 * t) ^ 2)
  · rcases le_total t (0) with hu|hl
    --> hu : t ≤ 0
    · rw [abs_of_nonpos (a:=t) (by linarith),abs_of_nonneg (a:=1-t) (by linarith)]; /-> ⊢ … ≤ (… - 1 ^ 2 * (1899 / 5000 * -t + 2 ^ 2 / 2 * t ^ 2) - 1899 / 5000 * (1 - t) - (0 + 2 ^ 2 / 2) * (1 - t) ^ 2) * ((1 - t) ^ 2 + (1 * t) ^ 2) -/ linarith only [(pow_nonneg (sub_nonneg.2 hu) 0),(pow_nonneg (sub_nonneg.2 hu) 1),(pow_nonneg (sub_nonneg.2 hu) 2),(pow_nonneg (sub_nonneg.2 hu) 3),(pow_nonneg (sub_nonneg.2 hu) 4)]
    --> hl : 0 ≤ t
    · rcases le_total t (1) with hu|hl
      --> hu : t ≤ 1
      · rcases le_total t (1/2) with hu|hl
        --> hu : t ≤ 1 / 2
        · rw [abs_of_nonneg (a:=t) (by linarith),abs_of_nonneg (a:=1-t) (by linarith)]; /-> ⊢ … ≤ (… - 1 ^ 2 * (1899 / 5000 * t + 2 ^ 2 / 2 * t ^ 2) - 1899 / 5000 * (1 - t) - (0 + 2 ^ 2 / 2) * (1 - t) ^ 2) * ((1 - t) ^ 2 + (1 * t) ^ 2) -/ linarith only [mul_nonneg (pow_nonneg (sub_nonneg.2 hl) 0) (pow_nonneg (sub_nonneg.2 hu) 4),mul_nonneg (pow_nonneg (sub_nonneg.2 hl) 1) (pow_nonneg (sub_nonneg.2 hu) 3),mul_nonneg (pow_nonneg (sub_nonneg.2 hl) 2) (pow_nonneg (sub_nonneg.2 hu) 2),mul_nonneg (pow_nonneg (sub_nonneg.2 hl) 3) (pow_nonneg (sub_nonneg.2 hu) 1),mul_nonneg (pow_nonneg (sub_nonneg.2 hl) 4) (pow_nonneg (sub_nonneg.2 hu) 0)]
        --> hl : 1 / 2 ≤ t
        · rw [abs_of_nonneg (a:=t) (by linarith),abs_of_nonneg (a:=1-t) (by linarith)]; linarith only [mul_nonneg (pow_nonneg (sub_nonneg.2 hl) 0) (pow_nonneg (sub_nonneg.2 hu) 4),mul_nonneg (pow_nonneg (sub_nonneg.2 hl) 1) (pow_nonneg (sub_nonneg.2 hu) 3),mul_nonneg (pow_nonneg (sub_nonneg.2 hl) 2) (pow_nonneg (sub_nonneg.2 hu) 2),mul_nonneg (pow_nonneg (sub_nonneg.2 hl) 3) (pow_nonneg (sub_nonneg.2 hu) 1),mul_nonneg (pow_nonneg (sub_nonneg.2 hl) 4) (pow_nonneg (sub_nonneg.2 hu) 0)]
      --> hl : 1 ≤ t
      · rw [abs_of_nonneg (a:=t) (by linarith),abs_of_nonpos (a:=1-t) (by linarith)]; /-> ⊢ … ≤ (… - 1 ^ 2 * (1899 / 5000 * t + 2 ^ 2 / 2 * t ^ 2) - 1899 / 5000 * -(1 - t) - (0 + 2 ^ 2 / 2) * (1 - t) ^ 2) * ((1 - t) ^ 2 + (1 * t) ^ 2) -/ linarith only [(pow_nonneg (sub_nonneg.2 hl) 0),(pow_nonneg (sub_nonneg.2 hl) 1),(pow_nonneg (sub_nonneg.2 hl) 2),(pow_nonneg (sub_nonneg.2 hl) 3),(pow_nonneg (sub_nonneg.2 hl) 4)]
lemma whole : Bd (fun x=>5/‖x-R0‖+1/‖x-R1‖+(2/‖x-R2‖+2/‖x-R3‖)) (61087/10000) (75/8) := by
  refine plane (bh) (hehe) (-518000/8864557) (2229000/8864557) (0) (3545771/8864557) (29/50) (3873/2500) (1291/2500) (41/100) (61087/10000) (by norm_num) (by fun_prop) (by fun_prop) (fun x=>?_) (fun x=>?_) (fun t=>?_)
  --> x : Space
  --> ⊢ |lin (-518000 / 8864557) (2229000 / 8864557) 0 (3545771 / 8864557) x| * (5 / ‖x - R0‖ + 1 / ‖x - R1‖) ≤ 3873 / 2500
  · skip
    have a0 := rat (t:=lin (-518000/8864557) (2229000/8864557) (0) (3545771/8864557) x) (c:=1291/5000) (norm_nonneg (x-R0)) (by norm_num) (by rw [nsq]; simp [lin,R0]; /-> ⊢ (-518000 / 8864557 * x.ofLp 0 + 2229000 / 8864557 * x.ofLp 1 + 3545771 / 8864557) ^ 2 ≤ (1291 / 5000) ^ 2 * ((x.ofLp 0 - 0.412) ^ 2 + (x.ofLp 1 + 1.495) ^ 2 + x.ofLp 2 ^ 2) -/ linarith only [sq_nonneg ((2229000/8864557)*(x 0-(103/250))-(-518000/8864557)*(x 1-(-299/200))),sq_nonneg (x 0-(103/250)),sq_nonneg (x 1-(-299/200)),sq_nonneg (x 2-(0))])
    --> a0 : |lin (-518000 / 8864557) (2229000 / 8864557) 0 (3545771 / 8864557) x| / ‖x - R0‖ ≤ 1291 / 5000
    have a1 := rat (t:=lin (-518000/8864557) (2229000/8864557) (0) (3545771/8864557) x) (c:=1291/5000) (norm_nonneg (x-R1)) (by norm_num) (by rw [nsq]; simp [lin,R1]; /-> ⊢ (-518000 / 8864557 * x.ofLp 0 + 2229000 / 8864557 * x.ofLp 1 + 3545771 / 8864557) ^ 2 ≤ (1291 / 5000) ^ 2 * ((x.ofLp 0 + 1.817) ^ 2 + (x.ofLp 1 + 2.013) ^ 2 + x.ofLp 2 ^ 2) -/ linarith only [sq_nonneg ((2229000/8864557)*(x 0-(-1817/1000))-(-518000/8864557)*(x 1-(-2013/1000))),sq_nonneg (x 0-(-1817/1000)),sq_nonneg (x 1-(-2013/1000)),sq_nonneg (x 2-(0))])
    --> a1 : |lin (-518000 / 8864557) (2229000 / 8864557) 0 (3545771 / 8864557) x| / ‖x - R1‖ ≤ 1291 / 5000
    linear_combination 5*a0+1*a1
  --> x : Space
  --> ⊢ |1 - lin (-518000 / 8864557) (2229000 / 8864557) 0 (3545771 / 8864557) x| * (2 / ‖x - R2‖ + 2 / ‖x - R3‖ - 41 / 100) ≤ 1291 / 2500
  · have a := two (h:=|1-lin (-518000/8864557) (2229000/8864557) (0) (3545771/8864557) x| * (5000/1291)) (z:=x 2) (by positivity) (norm_nonneg (x-R2)) (norm_nonneg (x-R3)) (by rw [mul_pow,sq_abs]; rw [nsq]; simp [lin,R2]; linarith only [sq_nonneg ((2229000/8864557)*(x 0-(-61/1000))-(-518000/8864557)*(x 1-(593/250))),sq_nonneg (x 0-(-61/1000)),sq_nonneg (x 1-(593/250)),sq_nonneg (x 2-(1317/500))]) (by rw [mul_pow,sq_abs]; rw [nsq]; simp [lin,R3]; /-> ⊢ (1 - (-518000 / 8864557 * x.ofLp 0 + 2229000 / 8864557 * x.ofLp 1 + 3545771 / 8864557)) ^ 2 * (5000 / 1291) ^ 2 + (2.634 + x.ofLp 2) ^ 2 ≤ (x.ofLp 0 + 61e-3) ^ 2 + (x.ofLp 1 - 2.372) ^ 2 + (x.ofLp 2 + 2.634) ^ 2 -/ linarith only [sq_nonneg ((2229000/8864557)*(x 0-(-61/1000))-(-518000/8864557)*(x 1-(593/250))),sq_nonneg (x 0-(-61/1000)),sq_nonneg (x 1-(593/250)),sq_nonneg (x 2-(-1317/500))])
    --> a : |1 - lin (-518000 / 8864557) (2229000 / 8864557) 0 (3545771 / 8864557) x| * (5000 / 1291) / ‖x - R2‖ + |1 - lin (-518000 / 8864557) (2229000 / 8864557) 0 (3545771 / 8864557) x| * (5000 / 1291) / ‖x - R3‖ ≤ 1 + 0.205 * (|1 - lin (-518000 / 8864557) (2229000 / 8864557) 0 (3545771 / 8864557) x| * (5000 / 1291))
    linear_combination (1291/2500)*a
  --> t : ℝ
  --> ⊢ (29 / 50) ^ 2 * ((-518000 / 8864557) ^ 2 + (2229000 / 8864557) ^ 2 + 0 ^ 2) / 2 ≤ (61087 / 10000 * ((1 - t) ^ 2 + (29 / 50 * t) ^ 2) - (29 / 50) ^ 2 * (3873 / 2500 * |t| + 14159 / 5000 * t ^ 2) - 1291 / 2500 * |1 - t| - (41 / 100 + 45887 / 10000) * (1 - t) ^ 2) * ((1 - t) ^ 2 + (29 / 50 * t) ^ 2)
  · rcases le_total t (0) with hu|hl
    --> hu : t ≤ 0
    · rw [abs_of_nonpos (a:=t) (by linarith),abs_of_nonneg (a:=1-t) (by linarith)]; /-> ⊢ … ≤ (… - (29 / 50) ^ 2 * (3873 / 2500 * -t + 14159 / 5000 * t ^ 2) - 1291 / 2500 * (1 - t) - …) * ((1 - t) ^ 2 + (29 / 50 * t) ^ 2) -/ linarith only [(pow_nonneg (sub_nonneg.2 hu) 0),(pow_nonneg (sub_nonneg.2 hu) 1),(pow_nonneg (sub_nonneg.2 hu) 2),(pow_nonneg (sub_nonneg.2 hu) 3),(pow_nonneg (sub_nonneg.2 hu) 4)]
    --> hl : 0 ≤ t
    · rcases le_total t (1) with hu|hl
      --> hu : t ≤ 1
      · rcases le_total t (1/2) with hu|hl
        --> hu : t ≤ 1 / 2
        · rw [abs_of_nonneg (a:=t) (by linarith),abs_of_nonneg (a:=1-t) (by linarith)]; /-> ⊢ … ≤ (… - (29 / 50) ^ 2 * (3873 / 2500 * t + 14159 / 5000 * t ^ 2) - 1291 / 2500 * (1 - t) - …) * ((1 - t) ^ 2 + (29 / 50 * t) ^ 2) -/ linarith only [mul_nonneg (pow_nonneg (sub_nonneg.2 hl) 0) (pow_nonneg (sub_nonneg.2 hu) 4),mul_nonneg (pow_nonneg (sub_nonneg.2 hl) 1) (pow_nonneg (sub_nonneg.2 hu) 3),mul_nonneg (pow_nonneg (sub_nonneg.2 hl) 2) (pow_nonneg (sub_nonneg.2 hu) 2),mul_nonneg (pow_nonneg (sub_nonneg.2 hl) 3) (pow_nonneg (sub_nonneg.2 hu) 1),mul_nonneg (pow_nonneg (sub_nonneg.2 hl) 4) (pow_nonneg (sub_nonneg.2 hu) 0)]
        --> hl : 1 / 2 ≤ t
        · rcases le_total t (3/4) with hu|hl
          --> hu : t ≤ 3 / 4
          · rcases le_total t (5/8) with hu|hl
            --> hu : t ≤ 5 / 8
            · rcases le_total t (9/16) with hu|hl
              --> hu : t ≤ 9 / 16
              · rcases le_total t (17/32) with hu|hl
                --> hu : t ≤ 17 / 32
                · rcases le_total t (33/64) with hu|hl
                  --> hu : t ≤ 33 / 64
                  · rw [abs_of_nonneg (a:=t) (by linarith),abs_of_nonneg (a:=1-t) (by linarith)]; linarith only [mul_nonneg (pow_nonneg (sub_nonneg.2 hl) 0) (pow_nonneg (sub_nonneg.2 hu) 4),mul_nonneg (pow_nonneg (sub_nonneg.2 hl) 1) (pow_nonneg (sub_nonneg.2 hu) 3),mul_nonneg (pow_nonneg (sub_nonneg.2 hl) 2) (pow_nonneg (sub_nonneg.2 hu) 2),mul_nonneg (pow_nonneg (sub_nonneg.2 hl) 3) (pow_nonneg (sub_nonneg.2 hu) 1),mul_nonneg (pow_nonneg (sub_nonneg.2 hl) 4) (pow_nonneg (sub_nonneg.2 hu) 0)]
                  --> hl : 33 / 64 ≤ t
                  · rw [abs_of_nonneg (a:=t) (by linarith),abs_of_nonneg (a:=1-t) (by linarith)]; linarith only [mul_nonneg (pow_nonneg (sub_nonneg.2 hl) 0) (pow_nonneg (sub_nonneg.2 hu) 4),mul_nonneg (pow_nonneg (sub_nonneg.2 hl) 1) (pow_nonneg (sub_nonneg.2 hu) 3),mul_nonneg (pow_nonneg (sub_nonneg.2 hl) 2) (pow_nonneg (sub_nonneg.2 hu) 2),mul_nonneg (pow_nonneg (sub_nonneg.2 hl) 3) (pow_nonneg (sub_nonneg.2 hu) 1),mul_nonneg (pow_nonneg (sub_nonneg.2 hl) 4) (pow_nonneg (sub_nonneg.2 hu) 0)]
                --> hl : 17 / 32 ≤ t
                · rw [abs_of_nonneg (a:=t) (by linarith),abs_of_nonneg (a:=1-t) (by linarith)]; linarith only [mul_nonneg (pow_nonneg (sub_nonneg.2 hl) 0) (pow_nonneg (sub_nonneg.2 hu) 4),mul_nonneg (pow_nonneg (sub_nonneg.2 hl) 1) (pow_nonneg (sub_nonneg.2 hu) 3),mul_nonneg (pow_nonneg (sub_nonneg.2 hl) 2) (pow_nonneg (sub_nonneg.2 hu) 2),mul_nonneg (pow_nonneg (sub_nonneg.2 hl) 3) (pow_nonneg (sub_nonneg.2 hu) 1),mul_nonneg (pow_nonneg (sub_nonneg.2 hl) 4) (pow_nonneg (sub_nonneg.2 hu) 0)]
              --> hl : 9 / 16 ≤ t
              · rw [abs_of_nonneg (a:=t) (by linarith),abs_of_nonneg (a:=1-t) (by linarith)]; linarith only [mul_nonneg (pow_nonneg (sub_nonneg.2 hl) 0) (pow_nonneg (sub_nonneg.2 hu) 4),mul_nonneg (pow_nonneg (sub_nonneg.2 hl) 1) (pow_nonneg (sub_nonneg.2 hu) 3),mul_nonneg (pow_nonneg (sub_nonneg.2 hl) 2) (pow_nonneg (sub_nonneg.2 hu) 2),mul_nonneg (pow_nonneg (sub_nonneg.2 hl) 3) (pow_nonneg (sub_nonneg.2 hu) 1),mul_nonneg (pow_nonneg (sub_nonneg.2 hl) 4) (pow_nonneg (sub_nonneg.2 hu) 0)]
            --> hl : 5 / 8 ≤ t
            · rw [abs_of_nonneg (a:=t) (by linarith),abs_of_nonneg (a:=1-t) (by linarith)]; linarith only [mul_nonneg (pow_nonneg (sub_nonneg.2 hl) 0) (pow_nonneg (sub_nonneg.2 hu) 4),mul_nonneg (pow_nonneg (sub_nonneg.2 hl) 1) (pow_nonneg (sub_nonneg.2 hu) 3),mul_nonneg (pow_nonneg (sub_nonneg.2 hl) 2) (pow_nonneg (sub_nonneg.2 hu) 2),mul_nonneg (pow_nonneg (sub_nonneg.2 hl) 3) (pow_nonneg (sub_nonneg.2 hu) 1),mul_nonneg (pow_nonneg (sub_nonneg.2 hl) 4) (pow_nonneg (sub_nonneg.2 hu) 0)]
          --> hl : 3 / 4 ≤ t
          · rw [abs_of_nonneg (a:=t) (by linarith),abs_of_nonneg (a:=1-t) (by linarith)]; linarith only [mul_nonneg (pow_nonneg (sub_nonneg.2 hl) 0) (pow_nonneg (sub_nonneg.2 hu) 4),mul_nonneg (pow_nonneg (sub_nonneg.2 hl) 1) (pow_nonneg (sub_nonneg.2 hu) 3),mul_nonneg (pow_nonneg (sub_nonneg.2 hl) 2) (pow_nonneg (sub_nonneg.2 hu) 2),mul_nonneg (pow_nonneg (sub_nonneg.2 hl) 3) (pow_nonneg (sub_nonneg.2 hu) 1),mul_nonneg (pow_nonneg (sub_nonneg.2 hl) 4) (pow_nonneg (sub_nonneg.2 hu) 0)]
      --> hl : 1 ≤ t
      · rw [abs_of_nonneg (a:=t) (by linarith),abs_of_nonpos (a:=1-t) (by linarith)]; /-> ⊢ … ≤ (… - (29 / 50) ^ 2 * (3873 / 2500 * t + 14159 / 5000 * t ^ 2) - 1291 / 2500 * -(1 - t) - …) * ((1 - t) ^ 2 + (29 / 50 * t) ^ 2) -/ linarith only [(pow_nonneg (sub_nonneg.2 hl) 0),(pow_nonneg (sub_nonneg.2 hl) 1),(pow_nonneg (sub_nonneg.2 hl) 2),(pow_nonneg (sub_nonneg.2 hl) 3),(pow_nonneg (sub_nonneg.2 hl) 4)]
lemma invb {r d:ℝ} (h:0≤r) (hd:0≤d) (a:0<r^2 ∧ r^2≤d^2) : 1/d≤1/r :=
  one_div_le_one_div_of_le (by nlinarith [a.1]) (le_of_sq_le_sq a.2 hd)
lemma nuc : nuclei=[(5,R0),(1,R1),(2,R2),(2,R3)] := rfl
lemma nrep : 39683/5000≤nuclearRepulsion nuclei := by
  have n01 := invb (d:=5721/2500) (norm_nonneg (R0-R1)) (by norm_num) (by rw [nsq]; simp [R0,R1]; /-> ⊢ 0 < (0.412 + 1.817) ^ 2 + (-1.495 + 2.013) ^ 2 ∧ (0.412 + 1.817) ^ 2 + (-1.495 + 2.013) ^ 2 ≤ (5721 / 2500) ^ 2 -/ norm_num)
  --> n01 : 1 / (5721 / 2500) ≤ 1 / ‖R0 - R1‖
  have n02 := invb (d:=47027/10000) (norm_nonneg (R0-R2)) (by norm_num) (by rw [nsq]; simp [R0,R2]; /-> ⊢ 0 < (0.412 + 61e-3) ^ 2 + (-1.495 - 2.372) ^ 2 + 2.634 ^ 2 ∧ (0.412 + 61e-3) ^ 2 + (-1.495 - 2.372) ^ 2 + 2.634 ^ 2 ≤ (47027 / 10000) ^ 2 -/ norm_num)
  --> n02 : 1 / (47027 / 10000) ≤ 1 / ‖R0 - R2‖
  have n12 := invb (d:=13521/2500) (norm_nonneg (R1-R2)) (by norm_num) (by rw [nsq]; simp [R1,R2]; /-> ⊢ 0 < (-1.817 + 61e-3) ^ 2 + (-2.013 - 2.372) ^ 2 + 2.634 ^ 2 ∧ (-1.817 + 61e-3) ^ 2 + (-2.013 - 2.372) ^ 2 + 2.634 ^ 2 ≤ (13521 / 2500) ^ 2 -/ norm_num)
  --> n12 : 1 / (13521 / 2500) ≤ 1 / ‖R1 - R2‖
  have n03 := invb (d:=47027/10000) (norm_nonneg (R0-R3)) (by norm_num) (by rw [nsq]; simp [R0,R3]; norm_num)
  --> n03 : 1 / (47027 / 10000) ≤ 1 / ‖R0 - R3‖
  have n13 := invb (d:=13521/2500) (norm_nonneg (R1-R3)) (by norm_num) (by rw [nsq]; simp [R1,R3]; norm_num)
  --> n13 : 1 / (13521 / 2500) ≤ 1 / ‖R1 - R3‖
  have n23 := invb (d:=52681/10000) (norm_nonneg (R2-R3)) (by norm_num) (by rw [nsq]; simp [R2,R3]; /-> ⊢ 0 < (2.634 + 2.634) ^ 2 ∧ (2.634 + 2.634) ^ 2 ≤ (52681 / 10000) ^ 2 -/ norm_num)
  --> n23 : 1 / (52681 / 10000) ≤ 1 / ‖R2 - R3‖
  simp only [nuc,nuclearRepulsion,List.map,List.sum_cons,List.sum_nil]
  --> ⊢ 39683 / 5000 ≤ 5 * 1 / ‖R0 - R1‖ + (5 * 2 / ‖R0 - R2‖ + (5 * 2 / ‖R0 - R3‖ + 0)) + (1 * 2 / ‖R1 - R2‖ + (1 * 2 / ‖R1 - R3‖ + 0) + (2 * 2 / ‖R2 - R3‖ + 0 + (0 + 0)))
  linear_combination 5*n01+10*n02+10*n03+2*n12+2*n13+4*n23
theorem lower : Claim (-65.7917) := by
  refine (regular_molecule 9 5 nuclei).le_groundEnergy_iff_states.2 fun ψ ⟨a,b,P,n⟩=>?_
  --> ψ : (Fin 9 → Space) → ℝ;  x✝ : (molecule 9 5 nuclei).IsState ψ;  a : ContDiff ℝ (↑⊤) ψ
  --> b : HasCompactSupport ψ;  P : (molecule 9 5 nuclei).Allowed ψ;  n : ∫ (x : Fin 9 → Space), ψ x ^ 2 = 1
  --> ⊢ -65.7917 ≤ (molecule 9 5 nuclei).energy ψ
  have t : Test ψ := ⟨a,b⟩
  obtain ⟨f,hf,nf,h⟩ := whole
  --> f : Space → ℝ;  hf : Rapid f;  nf : ∫ (x : Space), f x ^ 2 ≤ 1
  --> h : ∀ (u : Space → ℝ), Test u → -(61087 / 10000) * ∫ (x : Space), u x ^ 2 ≤ form₁ (fun x => -(fun x => 5 / ‖x - R0‖ + 1 / ‖x - R1‖ + (2 / ‖x - R2‖ + 2 / ‖x - R3‖)) x) u u + 75 / 8 * (∫ (x : Space), f x * u x) ^ 2
  let v (x:Space) := -(5/‖x-R0‖+1/‖x-R1‖+(2/‖x-R2‖+2/‖x-R3‖))
  have hv : Weight v := by unfold v; /-> ⊢ Weight fun x => -(5 / ‖x - R0‖ + 1 / ‖x - R1‖ + (2 / ‖x - R2‖ + 2 / ‖x - R3‖)) -/ fun_prop
  have F (s) := filling_squares (t:=range 1) (w:=fun _=>75/8) (f:=fun _=>f) (e:= -(61087/10000)) s (show 5≤9 by norm_num) P t hv (fun _ _=>hf) (by intros; norm_num) (fun u hu=>by rw [sum_range_one]; /-> s : ℕ;  u : Space → ℝ;  hu : Test u  ⊢ -(61087 / 10000) * ∫ (y : Space), u y ^ 2 ≤ form₁ v u u + 75 / 8 * (∫ (y : Space), f y * u y) ^ 2 -/ exact h u hu)
  --> F : ∀ (s : ℕ), (↑(spinCount 9 5 s) * -(61087 / 10000) - ∑ a ∈ range 1, 75 / 8 * ∫ (y : Space), f y ^ 2) * ∫ (x : Config 9), ψ x ^ 2 ≤ ∑ i with spin 5 i = s, ((∫ (x : Config 9), gradSqOf i ψ x) / 2 + ∫ (x : Config 9), v (x i) * ψ x ^ 2)
  have z := add_spins (F 0) (F 1)
  --> z : ((↑(spinCount 9 5 0) * -(61087 / 10000) - ∑ a ∈ range 1, 75 / 8 * ∫ (y : Space), f y ^ 2) * ∫ (x : Config 9), ψ x ^ 2) + (↑(spinCount 9 5 1) * -(61087 / 10000) - ∑ a ∈ range 1, 75 / 8 * ∫ (y : Space), f y ^ 2) * ∫ (x : Config 9), ψ x ^ 2 ≤ ∑ i, ((∫ (x : Config 9), gradSqOf i ψ x) / 2 + ∫ (x : Config 9), v (x i) * ψ x ^ 2)
  have I (i:Fin 9) : Integrable fun x:Config 9=>v (x i)*ψ x^2 := by unfold v; /-> ⊢ Integrable (fun x => -(5 / ‖x i - R0‖ + 1 / ‖x i - R1‖ + (2 / ‖x i - R2‖ + 2 / ‖x i - R3‖)) * ψ x ^ 2) volume -/ fun_prop
  have W := (regular_molecule 9 5 nuclei).weight
  --> W : Weight (molecule 9 5 nuclei).potential
  have J (i:Fin 9) : Integrable fun x=>gradSqOf i ψ x/2 := by fun_prop
  have K (i:Fin 9) : Integrable fun x=>gradSqOf i ψ x/2+v (x i)*ψ x^2 := (J i).add (I i)
  have KK := integrable_finsetSum univ fun i _=>K i
  --> KK : Integrable (fun a => ∑ i, (gradSqOf i ψ a / 2 + v (a i) * ψ a ^ 2)) volume
  have y : (∫ x, (∑ i,(gradSqOf i ψ x/2+v (x i)*ψ x^2))+nuclearRepulsion nuclei*ψ x^2) ≤ (molecule 9 5 nuclei).energy ψ := by
    refine integral_mono (KK.add (by fun_prop)) (by fun_prop) fun x=>?_
    --> x : Config 9
    --> ⊢ … ≤ kinetic (molecule 9 5 nuclei).mass ψ x + (molecule 9 5 nuclei).potential x * ψ x ^ 2
    simp only [kinetic_eq,molecule,mul_one,sum_add_distrib,←sum_mul]
    --> ⊢ ∑ x_1, gradSqOf x_1 ψ x / 2 + (∑ i, v (x i)) * ψ x ^ 2 + nuclearRepulsion nuclei * ψ x ^ 2 ≤ ∑ x_1, gradSqOf x_1 ψ x / 2 + (coulomb nuclei x + nuclearRepulsion nuclei) * ψ x ^ 2
    have : ∑ i,v (x i)≤coulomb nuclei x := sum_le_sum fun i _=>by
      --> i : Fin 9;  x✝ : i ∈ univ
      --> ⊢ v (x i) ≤ ∑ j < i, 1 / ‖x i - x j‖ - (List.map (fun n => n.1 / ‖x i - n.2‖) nuclei).sum
      have : 0≤∑ j∈Iio i,1/‖x i-x j‖ := by positivity
      simp only [v,nuc,List.map,List.sum_cons,List.sum_nil]; /-> ⊢ -(5 / ‖x i - R0‖ + 1 / ‖x i - R1‖ + (2 / ‖x i - R2‖ + 2 / ‖x i - R3‖)) ≤ ∑ j < i, 1 / ‖x i - x j‖ - (5 / ‖x i - R0‖ + (1 / ‖x i - R1‖ + (2 / ‖x i - R2‖ + (2 / ‖x i - R3‖ + 0)))) -/ linarith
    linarith [mul_le_mul_of_nonneg_right this (sq_nonneg (ψ x))]
  rw [integral_add KK (by fun_prop),integral_finsetSum _ fun i _=>K i] at y
  --> y : (∑ i, ∫ (a : Config 9), gradSqOf i ψ a / 2 + v (a i) * ψ a ^ 2) + ∫ (a : Config 9), nuclearRepulsion nuclei * ψ a ^ 2 ≤ (molecule 9 5 nuclei).energy ψ
  simp only [integral_add (J _) (I _),integral_div,integral_const_mul,n] at y
  --> y : ∑ x, ((∫ (a : Config 9), gradSqOf x ψ a) / 2 + ∫ (a : Config 9), v (a x) * ψ a ^ 2) + nuclearRepulsion nuclei * 1 ≤ (molecule 9 5 nuclei).energy ψ
  rw [n,show spinCount 9 5 0=5 from rfl,show spinCount 9 5 1=4 from rfl,sum_range_one] at z
  --> z : (↑5 * -(61087 / 10000) - 75 / 8 * ∫ (y : Space), f y ^ 2) * 1 + (↑4 * -(61087 / 10000) - 75 / 8 * ∫ (y : Space), f y ^ 2) * 1 ≤ …
  push_cast at z
  --> z : (5 * -(61087 / 10000) - 75 / 8 * ∫ (y : Space), f y ^ 2) * 1 + (4 * -(61087 / 10000) - 75 / 8 * ∫ (y : Space), f y ^ 2) * 1 ≤ …
  linarith [nrep]
end
end

-- Module Up
def Up.Facts : Prop :=
  (∀ «p» : ℕ, «p» < (36 : ℕ) → ((0 : ℝ) < (Numerics.«ex» «p»))) ∧
  (∀ «i» : ℕ, «i» < (5 : ℕ) → ((0 : ℝ) < (Numerics.«WA» «i» «i»))) ∧
  (∀ «i» : ℕ, «i» < (4 : ℕ) → ((0 : ℝ) < (Numerics.«WB» «i» «i»))) ∧
  ((((∑ «a» ∈ Finset.range (4 : ℕ), (∑ «b» ∈ Finset.range «a», … (the rest restates the numerics in Lean)
section
section
open QM Numerics Finset
noncomputable def bas (p:ℕ) := gto (ex p) (.toLp 2 fun k => ce p k.val) (fun k => an p k.val)
theorem upper (h:Up.Facts) : ¬Claim (-30.5385) := by
  obtain ⟨h0,hA,hB,hE⟩ := h
  --> h0 : ∀ p < 36, 0 < ex p;  hA : ∀ i < 5, 0 < WA i i;  hB : ∀ i < 4, 0 < WB i i
  --> hE : ∑ a ∈ range 4, ∑ b ∈ range a, ZZ a * ZZ b / √(∑ k ∈ range 3, (XX a k - XX b k) ^ 2) + ∑ p ∈ range 36, ∑ q ∈ range 36, (DA p q + DB p q) * HH p q + (∑ p ∈ range 36, ∑ q ∈ range 36, ∑ r ∈ range 36, ∑ s ∈ range 36, ((DA p q + DB p q) * (DA r s + DB r s) - DA p s * DA q r - DB p s * DB q r) * GG p q r s) / 2 < -30.5385 ∧ True
  have pos : ∀ p<36, 0<ex p := fun p hp => h0 p (by simpa using hp)
  have tr : ∀ p<36, Trial (bas p) := fun p hp => by
    --> p : ℕ;  hp : p < 36  ⊢ Trial (bas p)
    have := pos p hp
    --> this : 0 < ex p
    unfold bas; /-> ⊢ Trial (gto (ex p) (WithLp.toLp 2 fun k => ce p ↑k) fun k => an p ↑k) -/ fun_prop (disch := assumption)
  have hS : ∀ p<36, ∀ q<36, ∫ y, bas p y*bas q y = SS p q := fun p hp q hq => by
    --> p : ℕ;  hp : p < 36;  q : ℕ;  hq : q < 36  ⊢ ∫ (y : Space), bas p y * bas q y = SS p q
    unfold bas
    --> ⊢ ∫ (y : Space), gto (ex p) (WithLp.toLp 2 fun k => ce p ↑k) (fun k => an p ↑k) y * gto (ex q) (WithLp.toLp 2 fun k => ce q ↑k) (fun k => an q ↑k) y = SS p q
    rw [gto_overlap (add_pos (pos p hp) (pos q hq)),Fin.prod_univ_three]; /-> ⊢ qm_overlap (ex p) ((WithLp.toLp 2 fun k => ce p ↑k).ofLp 0) (an p ↑0) (ex q) ((WithLp.toLp 2 fun k => ce q ↑k).ofLp 0) (an q ↑0) * qm_overlap (ex p) ((WithLp.toLp 2 fun k => ce p ↑k).ofLp 1) (an p ↑1) (ex q) ((WithLp.toLp 2 fun k => ce q ↑k).ofLp 1) (an q ↑1) * qm_overlap (ex p) ((WithLp.toLp 2 fun k => ce p ↑k).ofLp 2) (an p ↑2) (ex q) ((WithLp.toLp 2 fun k => ce q ↑k).ofLp 2) (an q ↑2) = SS p q -/ rfl
  have oA : Orbitals 5 (combine 36 bas UA) := orbitals_of_gramSchmidt tr SS CA WA hS
    (fun j _ i _ => by rw [WA]) (fun i p => by rw [UA]) (fun i hi => hA i (by simpa using hi))
  have oB : Orbitals 4 (combine 36 bas UB) := orbitals_of_gramSchmidt tr SS CB WB hS
    (fun j _ i _ => by rw [WB]) (fun i p => by rw [UB]) (fun i hi => hB i (by simpa using hi))
  have hG : ∀ p∈range 36, ∀ q∈range 36, ∀ r∈range 36, ∀ s∈range 36, (∫ y, ∫ z, (bas p*bas q) y*(bas r*bas s) z/‖y-z‖) = GG p q r s := by
    simp only [mem_range]
    --> ⊢ ∀ p < 36, ∀ q < 36, ∀ r < 36, ∀ s < 36, …
    intro p hp q hq r hr s hs
    --> p : ℕ;  hp : p < 36;  q : ℕ;  hq : q < 36;  r : ℕ;  hr : r < 36;  s : ℕ;  hs : s < 36
    simp only [bas,Pi.mul_apply]
    --> ⊢ ∫ (y : Space) (z : Space), gto (ex p) (WithLp.toLp 2 fun k => ce p ↑k) (fun k => an p ↑k) y * gto (ex q) (WithLp.toLp 2 fun k => ce q ↑k) (fun k => an q ↑k) y * (gto (ex r) (WithLp.toLp 2 fun k => ce r ↑k) (fun k => an r ↑k) z * gto (ex s) (WithLp.toLp 2 fun k => ce s ↑k) (fun k => an s ↑k) z) / ‖y - z‖ = GG p q r s
    rw [gto_repulsion (add_pos (pos p hp) (pos q hq)) (add_pos (pos r hr) (pos s hs))]
    simp only [hermiteCoulomb_eq]; rfl
  have hn : nuclei = nucleiOf 4 ZZ XX := rfl
  have hH : ∀ p∈range 36, ∀ q∈range 36, form₁ (fun y => -(nuclei.map fun n => n.1/‖y-n.2‖).sum) (bas p) (bas q) = HH p q := by
    simp only [mem_range]
    --> ⊢ ∀ p < 36, ∀ q < 36, …
    intro p hp q hq
    --> p : ℕ;  hp : p < 36;  q : ℕ;  hq : q < 36
    have t1 := tr p hp
    --> t1 : Trial (bas p)
    have t2 := tr q hq
    --> t2 : Trial (bas q)
    have pp := add_pos (pos p hp) (pos q hq)
    --> pp : 0 < ex p + ex q
    have v (a) : VV p q a = ∫ y:Space, 1/‖y- !₂[XX a 0,XX a 1,XX a 2]‖*(bas p y*bas q y) := by
      unfold bas; rw [gto_coulomb pp]; simp only [hermiteCoulomb_eq]; rfl
    have t : TT p q = ∑ k, ∫ y, pd (unit k) (bas p) y*pd (unit k) (bas q) y := by
      simp only [bas,gto_slopes pp,Fin.sum_univ_three,Fin.prod_univ_three]; rfl
    simp only [HH,v,t,hn,sum_nucleiOf,←integral_const_mul]
    --> ⊢ form₁ (fun y => -∑ x ∈ range 4, ZZ x / ‖y - !₂[XX x 0, XX x 1, XX x 2]‖) (bas p) (bas q) = (∑ k, ∫ (y : Space), pd (unit k) (bas p) y * pd (unit k) (bas q) y) / 2 - ∑ x ∈ range 4, ∫ (a : Space), ZZ x * (1 / ‖a - !₂[XX x 0, XX x 1, XX x 2]‖ * (bas p a * bas q a))
    rw [←integral_finsetSum,←integral_finsetSum,←integral_div,←integral_sub]
    --> ⊢ … = ∫ (a : Space), (∑ i, pd (unit i) (bas p) a * pd (unit i) (bas q) a) / 2 - ∑ i ∈ range 4, ZZ i * (1 / ‖a - !₂[XX i 0, XX i 1, XX i 2]‖ * (bas p a * bas q a))
    · unfold form₁; congr 1; ext y; simp only [Fin.sum_univ_three,sum_range_succ,sum_range_zero]; /-> y : Space  ⊢ (long) -/ ring
    --> ⊢ Integrable (fun a => (∑ i, pd (unit i) (bas p) a * pd (unit i) (bas q) a) / 2) volume
    all_goals (intros; fun_prop)
  obtain ⟨a,b,c⟩ := occupy_spec (N:=9) oA oB rfl
  --> a : Trial (occupy 9 5 (combine 36 bas UA) (combine 36 bas UB))
  --> b : Pauli 5 (occupy 9 5 (combine 36 bas UA) (combine 36 bas UB))
  --> c : ∫ (x : Config 9), occupy 9 5 (combine 36 bas UA) (combine 36 bas UB) x ^ 2 = 1
  refine not_le.2 ((regular_molecule 9 5 nuclei).groundEnergy_lt ((smoothable_pauli 5).admits a b) ?_)
  --> ⊢ (molecule 9 5 nuclei).energy (occupy 9 5 (combine 36 bas UA) (combine 36 bas UB)) < -30.5385 * ∫ (x : Config 9), occupy 9 5 (combine 36 bas UA) (combine 36 bas UB) x ^ 2
  rw [c,mul_one,←form_self,(elements_molecule 9 5 nuclei).density (P:=DA) (Q:=DB) tr oA oB rfl (fun _ _ => rfl) (fun _ _ => rfl)]
  --> ⊢ nuclearRepulsion nuclei + ∑ p ∈ range 36, ∑ q ∈ range 36, (DA p q + DB p q) * form₁ (fun y => -(List.map (fun n => n.1 / ‖y - n.2‖) nuclei).sum) (bas p) (bas q) + (∑ p ∈ range 36, ∑ q ∈ range 36, ∑ r ∈ range 36, ∑ s ∈ range 36, ((DA p q + DB p q) * (DA r s + DB r s) - DA p s * DA q r - DB p s * DB q r) * ∫ (y : Space) (z : Space), (bas p * bas q) y * (bas r * bas s) z / ‖y - z‖) / 2 < -30.5385
  simp +contextual only [hG,hH]
  --> ⊢ nuclearRepulsion nuclei + ∑ x ∈ range 36, ∑ x_1 ∈ range 36, (DA x x_1 + DB x x_1) * HH x x_1 + (∑ x ∈ range 36, ∑ x_1 ∈ range 36, ∑ x_2 ∈ range 36, ∑ x_3 ∈ range 36, ((DA x x_1 + DB x x_1) * (DA x_2 x_3 + DB x_2 x_3) - DA x x_3 * DA x_1 x_2 - DB x x_3 * DB x_1 x_2) * GG x x_1 x_2 x_3) / 2 < -30.5385
  rw [hn,nuclearRepulsion_nucleiOf]
  --> ⊢ ∑ a ∈ range 4, ∑ b ∈ range a, ZZ a * ZZ b / √(∑ k ∈ range 3, (XX a k - XX b k) ^ 2) + … + … < -30.5385
  exact hE.1
end
end

-- Module Main
theorem Facts.Up (h : _root_.Facts) : Up.Facts :=
  ⟨h.1, h.2.1, h.2.2.1, h.2.2.2.1, trivial⟩
section
theorem main : Facts → Claim (-65.7917) ∧ ¬Claim (-30.5385) := fun h => ⟨lower,upper h.Up⟩
end
```
